# Energy of the complex BH₃·BeH₂: bounds proved in Lean

## Problem

I want rigorous lower and upper bounds on the ground-state energy of the complex BH₃·BeH₂, in hartree. It has 14 electrons, whose total spin is free. The Hamiltonian is the nonrelativistic Coulomb one, with fixed point nuclei, and the energy includes their repulsion. The Lean file below gives their positions in bohr.

## Result

The exact value is between -84.6199 and -42.1844. The bounds differ by 50% of the size of the lower one.

## The claim in Lean 4

```lean
import Mathlib

open MeasureTheory

abbrev Space := EuclideanSpace ℝ (Fin 3)

/-- `N` quantum particles: their masses, their potential energy, and a condition on their wave function. -/
structure Particles (N : ℕ) where
  mass : Fin N → ℝ
  potential : (Fin N → Space) → ℝ
  Allowed : ((Fin N → Space) → ℝ) → Prop

def Particles.IsState {N : ℕ} (S : Particles N) (ψ : (Fin N → Space) → ℝ) : Prop :=
  ContDiff ℝ (⊤ : ℕ∞) ψ ∧ HasCompactSupport ψ ∧ S.Allowed ψ ∧ ∫ x, ψ x ^ 2 = 1

noncomputable def kinetic {N : ℕ} (mass : Fin N → ℝ) (ψ : (Fin N → Space) → ℝ)
    (x : Fin N → Space) : ℝ :=
  ∑ i, ∑ k, fderiv ℝ ψ x (Pi.single i (EuclideanSpace.single k 1)) ^ 2 / (2 * mass i)

noncomputable def Particles.energy {N : ℕ} (S : Particles N) (ψ : (Fin N → Space) → ℝ) : ℝ :=
  ∫ x, (kinetic S.mass ψ x + S.potential x * ψ x ^ 2)

noncomputable def Particles.groundEnergy {N : ℕ} (S : Particles N) : ℝ :=
  sInf (S.energy '' {ψ | S.IsState ψ})

/-- The Pauli principle for electrons, of which the first `up` have spin up and the rest spin down. -/
def Pauli {N : ℕ} (up : ℕ) (ψ : (Fin N → Space) → ℝ) : Prop :=
  ∀ i j : Fin N, i ≠ j → (i.val < up ↔ j.val < up) → ∀ x, ψ (x ∘ Equiv.swap i j) = -ψ x

/-- The Coulomb energy of electrons at `x`, among nuclei given as (charge, position). -/
noncomputable def coulomb {N : ℕ} (nuclei : List (ℝ × Space)) (x : Fin N → Space) : ℝ :=
  ∑ i, ((∑ j ∈ Finset.Iio i, 1 / ‖x i - x j‖) - (nuclei.map fun n => n.1 / ‖x i - n.2‖).sum)

/-- The Coulomb repulsion of the nuclei, with each pair counted once. -/
noncomputable def nuclearRepulsion : List (ℝ × Space) → ℝ
  | [] => 0
  | n :: rest => (rest.map fun m => n.1 * m.1 / ‖n.2 - m.2‖).sum + nuclearRepulsion rest

/-- `N` electrons, `up` of them with spin up, among fixed nuclei. -/
noncomputable def molecule (N up : ℕ) (nuclei : List (ℝ × Space)) : Particles N where
  mass _ := 1
  potential x := coulomb nuclei x + nuclearRepulsion nuclei
  Allowed := Pauli up

/-- The same particles, with a further condition on their wave function. -/
def Particles.restrict {N : ℕ} (S : Particles N) (P : ((Fin N → Space) → ℝ) → Prop) : Particles N :=
  { S with Allowed := fun ψ => S.Allowed ψ ∧ P ψ }

/-- The same particles, with `V` added to their potential energy. -/
def Particles.perturb {N : ℕ} (S : Particles N) (V : (Fin N → Space) → ℝ) : Particles N :=
  { S with potential := fun x => S.potential x + V x }

/-- The energy levels, by the min-max principle. They are counted from 0, with multiplicity. -/
noncomputable def Particles.level {N : ℕ} (S : Particles N) (k : ℕ) : ℝ :=
  sInf {E | ∃ ψ : Fin (k + 1) → (Fin N → Space) → ℝ, ∀ c : Fin (k + 1) → ℝ, ∑ a, c a ^ 2 = 1 →
    S.IsState (∑ a, c a • ψ a) ∧ S.energy (∑ a, c a • ψ a) ≤ E}

noncomputable def mean {N : ℕ} (f ψ : (Fin N → Space) → ℝ) : ℝ :=
  ∫ x, f x * ψ x ^ 2

/-- The value of `A` in the ground state, or its least value if there are several: the lower limit of
`A ψ` as the energy of `ψ` tends to the lowest. -/
noncomputable def Particles.groundValue {N : ℕ} (S : Particles N) (A : ((Fin N → Space) → ℝ) → ℝ) : ℝ :=
  sSup {a | ∃ ε > 0, ∀ ψ, S.IsState ψ → S.energy ψ ≤ S.groundEnergy + ε → a ≤ A ψ}

noncomputable def nuclei : List (ℝ × Space) :=
  [(5, !₂[0, 0, 1.522]), (1, !₂[1.88, 0, -0.104]), (1, !₂[0, 1.883, 2.697]),
   (1, !₂[0, -1.883, 2.697]), (4, !₂[0, 0, -2.073]), (1, !₂[0, 0, -4.506]),
   (1, !₂[-1.88, 0, -0.104])]

noncomputable def quantity : ℝ :=
  (molecule 14 7 nuclei).groundEnergy

def Claim (bound : ℝ) : Prop :=
  bound ≤ quantity
```

## Numerical facts

These assertions were checked in ball arithmetic. The proof assumes them, as the proposition `Facts` about exact real numbers, with their definitions in the namespace `Numerics`. A body of `...` stands for an array in the certificate.

```python
def rad(i:Nat)->Real: ...
def wid(i:Nat)->Real: ...
def par(i:Nat)->Real: ...
def bw(i:Nat)->Real: ...
def kn(i:Nat,j:Nat)->Real: ...
def co(i:Nat,j:Nat)->Real: ...
def se(i:Nat,j:Nat)->Real: ...
def bp(i:Nat,j:Nat)->Real: ...
def raw(i:Nat,j:Nat)->Real: ...

def Z(a:Nat)->Real: return 5 if a==0 else 1 if a==1 else 1 if a==2 else 1 if a==3 else 4 if a==4 else 1 if a==5 else 1 if a==6 else 0
def np(a:Nat,k:Nat)->Real: return (0 if a==0 else 1.88 if a==1 else 0 if a==2 else 0 if a==3 else 0 if a==4 else 0 if a==5 else -1.88 if a==6 else 0) if k==0 else (0 if a==0 else 0 if a==1 else 1.883 if a==2 else -1.883 if a==3 else 0 if a==4 else 0 if a==5 else 0 if a==6 else 0) if k==1 else (1.522 if a==0 else -0.104 if a==1 else 2.697 if a==2 else 2.697 if a==3 else -2.073 if a==4 else -4.506 if a==5 else -0.104 if a==6 else 0)
@table(7,7)
def nd(a:Nat,b:Nat)->Real: return sum((np(a,k)-np(b,k))**2 for k in range(3))
def B(s:Real,d:Real)->Real: return 2/sqrt(pi*s)*boys(0,d/s)
def tl(s:Real,r:Real)->Real: return 1/r-B(s,r**2)
NR=sum(Z(a)*Z(b)/sqrt(nd(a,b)) if a<b else 0 for a in range(7) for b in range(7))
def pp(a:Nat,j:Nat,r:Real)->Real: return max(kn(a,j)-r,0)
def low(a:Nat,c:Real,e:Nat,l:Real,u:Real)->Real: return sum(min(c*co(a,j)*pp(a,j,u)**e,c*co(a,j)*pp(a,j,l)**e) for j in range(16))
def cell(a:Nat,s:Real,l:Real,u:Real)->Real:
    h=low(a,1,2,l,u)
    v=low(a,-1,1,l,u)-min(h,low(a,-1,2,l,u))**2/2+Z(a)*B(s+wid(a),u**2)-B(s+s,0)/2-par(0)-sum(0 if b==a else Z(b)*tl(s+wid(b),sqrt(nd(a,b))-u) for b in range(7))
    return h-Z(a)+min(v*l,v*u)
assert all(0<rad(a) and 0<wid(a) and 0<Z(a) and all(kn(a,j)<=rad(a) for j in range(16)) for a in range(7))
assert all(a==b or rad(a)+rad(b)<sqrt(nd(a,b)) for a in range(7) for b in range(7))
assert all(0<se(a,k//1000) and 0<=cell(a,se(a,k//1000),real(k)*(rad(a)/500000),(real(k)+1)*(rad(a)/500000)) for a in range(7) for k in range(500000))
assert 0<par(1) and par(0)<=-B(par(1)+par(1),0)/2-sum(Z(a)*tl(par(1)+wid(a),rad(a)) for a in range(7))
assert -84.6199<=14*par(0)+NR-sum(Z(a)*Z(b)*B(wid(a)+wid(b),nd(a,b)) for a in range(7) for b in range(7))/2
assert all(0<bw(a) for a in range(74))
def ga(s:Real,d:Real)->Real: return exp(-d/s)/sqrt(pi*s)**3
def bd(a:Nat,b:Nat)->Real: return sum((bp(a,k)-bp(b,k))**2 for k in range(3))
@table(74,74)
def ov(a:Nat,b:Nat)->Real: return ga(bw(a)+bw(b),bd(a,b))
@table(74,74)
def pw(a:Nat,b:Nat)->Real: return bw(a)*bw(b)/(bw(a)+bw(b))
@table(74,74,3)
def pc(a:Nat,b:Nat,k:Nat)->Real: return (bw(b)*bp(a,k)+bw(a)*bp(b,k))/(bw(a)+bw(b))
@table(7,74)
def C(i:Nat,e:Nat)->Real:
    @table(7)
    def t(j:Nat)->Real: return sum(raw(i,a)*C(j,b)*ov(a,b) for a in range(74) for b in range(74)) if j<i else 0
    @table(74)
    def v(a:Nat)->Real: return raw(i,a)-sum(t(j)*C(j,a) if j<i else 0 for j in range(7))
    return v(e)/sqrt(sum(v(a)*v(b)*ov(a,b) for a in range(74) for b in range(74)))
assert all(0<sum(C(i,a)*C(i,b)*ov(a,b) for a in range(74) for b in range(74)) for i in range(7))
@table(74,74,74,74)
def eri(a:Nat,b:Nat,c:Nat,d:Nat)->Real: return ov(a,b)*ov(c,d)*B(pw(a,b)+pw(c,d),sum((pc(a,b,k)-pc(c,d,k))**2 for k in range(3)))
@table(7,7,74,74)
def CC(i:Nat,j:Nat,a:Nat,b:Nat)->Real: return C(i,a)*C(j,b)
def W(i:Nat,j:Nat,k:Nat,l:Nat)->Real: return sum(CC(i,j,a,b)*sum(CC(k,l,c,d)*eri(a,b,c,d) for c in range(74) for d in range(74)) for a in range(74) for b in range(74))
@table(7,7)
def WJ(i:Nat,j:Nat)->Real: return W(i,i,j,j)
@table(7,7)
def WK(i:Nat,j:Nat)->Real: return W(i,j,j,i)
def TT(i:Nat,j:Nat,k:Nat)->Real: return sum(CC(i,j,a,b)*(4/(bw(a)*bw(b))*ov(a,b)*(pw(a,b)/2+(pc(a,b,k)-bp(a,k))*(pc(a,b,k)-bp(b,k)))) for a in range(74) for b in range(74))
def VV(i:Nat,j:Nat,c:Nat)->Real: return sum(CC(i,j,a,b)*(ov(a,b)*B(pw(a,b),sum((pc(a,b,k)-np(c,k))**2 for k in range(3)))) for a in range(74) for b in range(74))
EU=sum(sum(TT(i%7,i%7,k) for i in range(14)) for k in range(3))/2-sum(Z(c)*sum(VV(i%7,i%7,c) for i in range(14)) for c in range(7))+sum(0 if i==j else WJ(i%7,j%7)-(WK(i%7,j%7) if i//7==j//7 else 0) for i in range(14) for j in range(14))/2+NR
assert EU<-42.1844
```

The certificate's arrays, by value or by size: rad: 7; wid: 7; kn: 7 × 16; co: 7 × 16; se: 7 × 500; par = [-2.404349047887319, 0.21012521801653877]; bw: 74; bp: 74 × 3; raw: 7 × 74.

## Proof

Comments that start with `-->` or `/->` are Lean's own output: what is new in the first goal and its hypotheses before the next tactic, apart from very long entries. In them, … is a subterm that hasn't changed since that goal or hypothesis was last shown.

```lean
noncomputable section
open Numerics Real Finset
section
variable {X Y ι:Type} [MeasureSpace X] [MeasureSpace Y] {f g:X→ℝ} {a b:ℝ}
structure HI (f:X→ℝ) (a:ℝ):Prop where
 i:Integrable f
 e:∫ x,f x=a
lemma HI.to (h:HI f a) (e:∀x,g x=f x) (v:b=a):HI g b := by rwa [funext e,v]
lemma HI.add (h:HI f a) (k:HI g b):HI (fun x=>f x+g x) (a+b) := ⟨h.1.add k.1,by rw [integral_add h.1 k.1,h.2,k.2]⟩
lemma HI.sub (h:HI f a) (k:HI g b):HI (fun x=>f x-g x) (a-b) := ⟨h.1.sub k.1,by rw [integral_sub h.1 k.1,h.2,k.2]⟩
lemma HI.mul (h:HI f a) (c:ℝ):HI (fun x=>c*f x) (c*a) := ⟨h.1.const_mul c,by rw [integral_const_mul,h.2]⟩
lemma HI.div (h:HI f a) (c:ℝ):HI (fun x=>f x/c) (a/c) := ⟨h.1.div_const c,by rw [integral_div,h.2]⟩
lemma hsum (s:Finset ι) {f:ι→X→ℝ} {a:ι→ℝ} (h:∀i∈s,HI (f i) (a i)):HI (fun x=>∑i∈s,f i x) (∑i∈s,a i) := …  -- left out, as it's much like another proof
lemma hne (h:∫x,f x=a) (k:a≠0):HI f a := ⟨.of_integral_ne_zero (h ▸ k),h⟩
lemma hprod [Fintype ι] [SigmaFinite (volume:Measure X)] {f:ι→X→ℝ} {a:ι→ℝ} (h:∀i,HI (f i) (a i)):HI (fun x:ι→X=>∏i,f i (x i)) (∏i,a i) := …  -- left out, as it's much like another proof
lemma HI.comp (h:HI f a) (e:Y≃ᵐX) (m:MeasurePreserving e):HI (fun y=>f (e y)) a :=
 ⟨(m.integrable_comp_emb e.measurableEmbedding).2 h.1,(m.integral_comp' f).trans h.2⟩
lemma HI.pr [SigmaFinite (volume:Measure X)] [SigmaFinite (volume:Measure Y)] {g:Y→ℝ} (h:HI f a) (k:HI g b):HI (fun p:X×Y=>f p.1*g p.2) (a*b) :=
 ⟨h.1.mul_prod k.1,by rw [←h.2,←k.2];exact integral_prod_mul f g⟩
lemma ton {μ:Measure X} [SFinite μ] [SFinite (volume:Measure Y)] {F:X×Y→ℝ} (m:Measurable F) (p:∀z,0≤F z) (h:∀ᵐx∂μ,HI (fun y=>F (x,y)) (f x)) (i:Integrable f μ):Integrable F (μ.prod volume) := by
 refine (integrable_prod_iff m.aestronglyMeasurable).2 ⟨h.mono fun _ h=>h.1,i.congr (h.mono fun x h=>?_)⟩
 --> x : X;  h : HI (fun y => F (x, y)) (f x)  ⊢ f x = (fun x => ∫ (y : Y), ‖F (x, y)‖) x
 simp only [norm_of_nonneg (p _),h.2]
end
macro "sc":tactic=>`(tactic|refine Finset.sum_congr rfl fun _ _=>?_)
lemma ns (x y:Space):‖x-y‖^2=∑k,(x k-y k)^2 := by simp [EuclideanSpace.norm_sq_eq]
def G (s:ℝ) (A x:Space):=ga s (‖x-A‖^2)
lemma ga0 (s d):0≤ga s d := by unfold ga;positivity
def g1 (s x:ℝ):=exp (-s⁻¹*x^2)/√(π*s)
section
variable {s u:ℝ}
lemma m0 (h:0< s):HI (g1 s) 1 := by
 refine hne ?_ one_ne_zero
 --> ⊢ ∫ (x : ℝ), g1 s x = 1
 unfold g1;rw [integral_div,integral_gaussian,div_inv_eq_mul,div_self];/-> ⊢ √(π * s) ≠ 0 -/ positivity
lemma m2 (h:0< s) (a b:ℝ):HI (fun x=>(x+a)*(x+b)*g1 s x) (s/2+a*b) := by
 have I (n:ℕ):Integrable fun x=>x^n*g1 s x := by
  simpa [g1,mul_div_assoc] using (integrable_rpow_mul_exp_neg_mul_sq (inv_pos.2 h) (s:=n) (by linarith [n.cast_nonneg (α:=ℝ)])).div_const √(π*s)
 have J:=((I 2).add ((I 1).const_mul (a+b))).sub ((I 0).const_mul (s/2))
 --> J : Integrable (((fun x => x ^ 2 * g1 s x) + fun x => (a + b) * (x ^ 1 * g1 s x)) - fun x => s / 2 * (x ^ 0 * g1 s x)) volume
 have K:=HI.mk J (integral_eq_zero_of_hasDerivAt_of_integrable (f:=fun x=>-s/2*((x+(a+b))*g1 s x)) (fun x=>by
  --> x : ℝ
  --> ⊢ HasDerivAt (fun x => -s / 2 * ((x + (a + b)) * g1 s x)) ((((fun x => x ^ 2 * g1 s x) + fun x => (a + b) * (x ^ 1 * g1 s x)) - fun x => s / 2 * (x ^ 0 * g1 s x)) x) x
  refine ((((hasDerivAt_id' x).add_const (a+b)).mul (((hasDerivAt_pow 2 x).const_mul (-s⁻¹)).exp.div_const √(π*s))).const_mul (-s/2)).congr_deriv ?_
  --> ⊢ -s / 2 * (1 * (rexp (-s⁻¹ * x ^ 2) / √(π * s)) + (x + (a + b)) * (rexp (-s⁻¹ * x ^ 2) * (-s⁻¹ * (↑2 * x ^ (2 - 1))) / √(π * s))) = … x
  simp [g1];field_simp;ring) J (by
  --> ⊢ Integrable (fun x => -s / 2 * ((x + (a + b)) * g1 s x)) volume
  apply Integrable.const_mul
  --> ⊢ Integrable (fun x => (x + (a + b)) * g1 s x) volume
  exact ((I 1).add ((I 0).const_mul (a+b))).congr (.of_forall fun x=>by simp;/-> x : ℝ  ⊢ x * g1 s x + (a + b) * g1 s x = (x + (a + b)) * g1 s x -/ ring)))
 --> K : HI (((fun x => x ^ 2 * g1 s x) + fun x => (a + b) * (x ^ 1 * g1 s x)) - fun x => s / 2 * (x ^ 0 * g1 s x)) 0
 exact (K.add ((m0 h).mul (s/2+a*b))).to (fun x=>by simp;ring) (by ring)
lemma sp3 {f:Fin 3→ℝ→ℝ} {a:Fin 3→ℝ} (h:∀i,HI (f i) (a i)) (A:Space):HI (fun x:Space=>∏i,f i (x i-A i)) (∏i,a i) :=
 (hprod fun i=>HI.mk ((h i).1.comp_sub_right (A i)) ((integral_sub_right_eq_self _ _).trans (h i).2)).comp (MeasurableEquiv.toLp 2 _).symm (PiLp.volume_preserving_ofLp _)
lemma Gp (s A x):G s A x=∏i,g1 s (x i-A i) := by
 simp only [G,ga,ns,g1,prod_div_distrib,←exp_sum,←mul_sum,Fin.prod_const];congr 2;/-> ⊢ (-∑ x_1, (x.ofLp x_1 - A.ofLp x_1) ^ 2) / s = -s⁻¹ * ∑ x_1, (x.ofLp x_1 - A.ofLp x_1) ^ 2 -/ ring
lemma G0 (h:0< s) (A):HI (G s A) 1 := (sp3 (fun _=>m0 h) A).to (Gp s A) (by simp)
lemma G2 (h:0< s) (A:Space) (k:Fin 3) (a b:ℝ):HI (fun x:Space=>(x k-a)*(x k-b)*G s A x) (s/2+(A k-a)*(A k-b)) := by
 refine (sp3 (f:=fun i x=>(if i=k then (x+(A k-a))*(x+(A k-b)) else 1)*g1 s x) (a:=fun i=>if i=k then s/2+(A k-a)*(A k-b) else 1) (fun i=>?_) A).to (fun x=>?_) (by simp)
 --> i : Fin 3
 --> ⊢ HI (fun x => (if i = k then (x + (A.ofLp k - a)) * (x + (A.ofLp k - b)) else 1) * g1 s x) (if i = k then s / 2 + (A.ofLp k - a) * (A.ofLp k - b) else 1)
 · split_ifs;exact m2 h _ _;/-> h✝ : ¬i = k  ⊢ HI (fun x => 1 * g1 s x) 1 -/ simpa using m0 h
 --> x : Space
 --> ⊢ … = ∏ i, (if i = k then (x.ofLp i - A.ofLp i + (A.ofLp k - a)) * (x.ofLp i - A.ofLp i + (A.ofLp k - b)) else 1) * g1 s (x.ofLp i - A.ofLp i)
 · rw [prod_mul_distrib,Gp];/-> ⊢ (x.ofLp k - a) * (x.ofLp k - b) * ∏ i, g1 s (x.ofLp i - A.ofLp i) = (∏ x_1, if x_1 = k then (x.ofLp x_1 - A.ofLp x_1 + (A.ofLp k - a)) * (x.ofLp x_1 - A.ofLp x_1 + (A.ofLp k - b)) else 1) * ∏ x_1, g1 s (x.ofLp x_1 - A.ofLp x_1) -/ simp
def mid (s u:ℝ) (A D:Space):Space:=WithLp.toLp 2 fun k=>(u*A k+s*D k)/(s+u)
lemma GG (h:0< s) (k:0<u) (A D x):G s A x*G u D x=ga (s+u) (‖A-D‖^2)*G (s*u/(s+u)) (mid s u A D) x := by
 simp only [G,ga,div_mul_div_comm,←exp_add,←mul_pow];congr 2
 · simp only [ns,mid,Fin.sum_univ_three];field_simp;ring
 · rw [←sqrt_mul (by positivity),←sqrt_mul (by positivity)];congr 1;field_simp
lemma GO (h:0< s) (k:0<u) (A D):HI (fun x=>G s A x*G u D x) (ga (s+u) (‖A-D‖^2)) :=
 ((G0 (by positivity) _).mul _).to (GG h k A D) (mul_one _).symm
lemma subs (s d:ℝ) (h:0<u) (S:Set ℝ) (m:MeasurableSet S) (p:∀v∈S,0<v) (e:∀v>0,v∈S↔s<u/v^2) (z:0≤ s):∫t in Set.Ioi 0,π*ga (s+t) d=2/√(π*u)*∫v in S,exp (-(d/u)*v^2) := by
 have im:(fun v=>u/v^2-s) '' S=Set.Ioi 0 := by
  ext t;constructor
  --> t : ℝ  ⊢ t ∈ (fun v => u / v ^ 2 - s) '' S → t ∈ Set.Ioi 0
  · rintro ⟨v,k,rfl⟩;/-> v : ℝ;  k : v ∈ S  ⊢ (fun v => u / v ^ 2 - s) v ∈ Set.Ioi 0 -/ exact sub_pos.2 ((e v (p v k)).1 k)
  --> t : ℝ  ⊢ t ∈ Set.Ioi 0 → t ∈ (fun v => u / v ^ 2 - s) '' S
  · intro (k:0<t)
    --> k : 0 < t
    have q:u/√(u/(s+t))^2=s+t := by rw [sq_sqrt (by positivity)];/-> ⊢ u / (u / (s + t)) = s + t -/ field_simp
    exact ⟨√(u/(s+t)),(e _ (by positivity)).2 (by linarith),by dsimp only;/-> ⊢ u / √(u / (s + t)) ^ 2 - s = t -/ linarith⟩
 rw [←im,integral_image_eq_integral_abs_deriv_smul m (f':=fun v=>-(2*u/v^3)),←integral_const_mul]
 --> ⊢ ∫ (x : ℝ) in S, |(-(2 * u / x ^ 3))| • (π * ga (s + (u / x ^ 2 - s)) d) = ∫ (a : ℝ) in S, 2 / √(π * u) * rexp (-(d / u) * a ^ 2)
 · refine setIntegral_congr_fun m fun v k=>?_
   --> v : ℝ;  k : v ∈ S
   --> ⊢ |(-(2 * u / v ^ 3))| • (π * ga (s + (u / v ^ 2 - s)) d) = 2 / √(π * u) * rexp (-(d / u) * v ^ 2)
   have:=p v k
   --> this : 0 < v
   simp only [add_sub_cancel,ga,smul_eq_mul,abs_neg]
   --> ⊢ |2 * u / v ^ 3| * (π * (rexp (-d / (u / v ^ 2)) / √(π * (u / v ^ 2)) ^ 3)) = …
   rw [abs_of_pos (by positivity),←mul_div_assoc π u,sqrt_div (by positivity),sqrt_sq this.le]
   --> ⊢ 2 * u / v ^ 3 * (π * (rexp (-d / (u / v ^ 2)) / (√(π * u) / v) ^ 3)) = 2 / √(π * u) * rexp (-(d / u) * v ^ 2)
   field_simp;/-> ⊢ u * π = √(u * π) ^ 2 -/ rw [sq_sqrt (by positivity)]
 --> ⊢ ∀ x ∈ S, HasDerivWithinAt (fun v => u / v ^ 2 - s) (-(2 * u / x ^ 3)) S x
 · intro v k;have:=p v k
   --> v : ℝ;  k : v ∈ S;  this : 0 < v  ⊢ HasDerivWithinAt (fun v => u / v ^ 2 - s) (-(2 * u / v ^ 3)) S v
   refine ((((hasDerivAt_const v u).div (hasDerivAt_pow 2 v) (by positivity)).sub_const s).congr_deriv ?_).hasDerivWithinAt
   --> ⊢ (0 * v ^ 2 - u * (↑2 * v ^ (2 - 1))) / (v ^ 2) ^ 2 = -(2 * u / v ^ 3)
   simp;/-> ⊢ -(u * (2 * v)) / (v ^ 2) ^ 2 = -(2 * u / v ^ 3) -/ field_simp
 --> ⊢ Set.InjOn (fun v => u / v ^ 2 - s) S
 · intro a i b j q;have a0:=p a i;have b0:=p b j
   --> a : ℝ;  i : a ∈ S;  b : ℝ;  j : b ∈ S;  q : (fun v => u / v ^ 2 - s) a = (fun v => u / v ^ 2 - s) b
   --> a0 : 0 < a;  b0 : 0 < b  ⊢ a = b
   simp only [sub_left_inj] at q;field_simp at q;/-> q : b ^ 2 = a ^ 2 -/ nlinarith
lemma Be (s d):B s d=2/√(π*s)*∫v in Set.Ioo 0 1,exp (-(d/s)*v^2) := by
 simp [B,boys,intervalIntegral.integral_of_le,integral_Ioc_eq_integral_Ioo]
lemma Br (h:0< s) (d):∫t in Set.Ioi 0,π*ga (s+t) d=B s d := by
 rw [Be];refine subs s d h _ measurableSet_Ioo (fun _ h=>h.1) (fun v p=>?_) h.le
 --> v : ℝ;  p : v > 0  ⊢ v ∈ Set.Ioo 0 1 ↔ s < s / v ^ 2
 rw [lt_div_iff₀ (by positivity),mul_lt_iff_lt_one_right h];/-> ⊢ v ∈ Set.Ioo 0 1 ↔ v ^ 2 < 1 -/ simp [p,abs_of_pos p]
lemma Bi (h:0< s) (d):IntegrableOn (fun t=>π*ga (s+t) d) (Set.Ioi 0) := by
 apply Integrable.of_integral_ne_zero;rw [Br h]
 --> ⊢ B s d ≠ 0
 refine (mul_pos (by positivity) ?_).ne'
 --> ⊢ 0 < boys 0 (d / s)
 exact intervalIntegral.intervalIntegral_pos_of_pos (Continuous.intervalIntegrable (by fun_prop) _ _) (by simp [exp_pos]) one_pos
lemma R0 (h:0<u) (d):∫t in Set.Ioi 0,π*ga t d=2/√(π*u)*∫v in Set.Ioi 0,exp (-(d/u)*v^2) := by
 simpa only [zero_add] using subs 0 d h (Set.Ioi 0) measurableSet_Ioi (fun _ h=>h) (fun v p=>iff_of_true p (by positivity)) le_rfl
lemma Rr (h:0≤ s):∫t in Set.Ioi 0,π*ga t (s^2)=1/s := by
 rw [R0 one_pos,integral_gaussian_Ioi,div_one,sqrt_div pi_pos.le,sqrt_sq h];/-> ⊢ 2 / √(π * 1) * (√π / s / 2) = 1 / s -/ field_simp
lemma Bm (h:0< s) {a b:ℝ} (p:0<a) (l:a≤b):B s (b^2)≤B s (a^2) := by
 refine mul_le_mul_of_nonneg_left (intervalIntegral.integral_mono zero_le_one (Continuous.intervalIntegrable (by fun_prop) _ _) (Continuous.intervalIntegrable (by fun_prop) _ _) fun t=>?_) (by positivity)
 --> t : ℝ  ⊢ t ^ (2 * 0) * rexp (-(b ^ 2 / s) * t ^ 2) ≤ t ^ (2 * 0) * rexp (-(a ^ 2 / s) * t ^ 2)
 simp only [mul_zero,pow_zero];/-> ⊢ 1 * rexp (-(b ^ 2 / s) * t ^ 2) ≤ 1 * rexp (-(a ^ 2 / s) * t ^ 2) -/ gcongr
lemma Tm (h:0< s) {a b:ℝ} (p:0<a) (l:a≤b):tl s b≤tl s a := by
 have I (r:ℝ) (p:0<r):=integrable_exp_neg_mul_sq (b:=r^2/s) (by positivity)
 --> I : ∀ (r : ℝ), 0 < r → Integrable (fun x => rexp (-(r ^ 2 / s) * x ^ 2)) volume
 have e (r:ℝ) (p:0<r):tl s r=2/√(π*s)*∫v in Set.Ioi 0\Set.Ioo 0 1,exp (-(r^2/s)*v^2) := by
  rw [tl,←Rr p.le,R0 h,Be,integral_diff measurableSet_Ioo (I r p).integrableOn Set.Ioo_subset_Ioi_self,mul_sub]
 rw [e a p,e b (p.trans_le l)]
 --> ⊢ 2 / √(π * s) * ∫ (v : ℝ) in Set.Ioi 0 \ Set.Ioo 0 1, rexp (-(b ^ 2 / s) * v ^ 2) ≤ 2 / √(π * s) * ∫ (v : ℝ) in Set.Ioi 0 \ Set.Ioo 0 1, rexp (-(a ^ 2 / s) * v ^ 2)
 refine mul_le_mul_of_nonneg_left (integral_mono (I b (p.trans_le l)).integrableOn (I a p).integrableOn fun t=>?_) (by positivity)
 --> t : ℝ  ⊢ rexp (-(b ^ 2 / s) * t ^ 2) ≤ rexp (-(a ^ 2 / s) * t ^ 2)
 dsimp only;gcongr
lemma cou {X:Type} [MeasureSpace X] [SFinite (volume:Measure X)] {f r:X→ℝ} {d} (h:0< s) (m:Measurable f) (n:Measurable r) (p:∀x,0≤f x) (q:∀x,0≤r x) (e:∀t>0,HI (fun x=>f x*ga t (r x^2)) (ga (s+t) d)):HI (fun x=>f x/r x) (B s d) := by
 have E:=(ae_restrict_mem (μ:=volume) measurableSet_Ioi).mono fun t k=>(e t k).mul π
 --> E : ∀ᵐ (x : ℝ) ∂volume.restrict (Set.Ioi 0), HI (fun x_1 => π * (f x_1 * ga x (r x_1 ^ 2))) (π * ga (s + x) d)
 have I:=ton (F:=fun z:ℝ×X=>π*(f z.2*ga z.1 (r z.2^2))) (by unfold ga;fun_prop) (fun z=>mul_nonneg pi_pos.le (mul_nonneg (p _) (ga0 _ _))) E (Bi h d)
 --> I : Integrable (fun z => π * (f z.2 * ga z.1 (r z.2 ^ 2))) ((volume.restrict (Set.Ioi 0)).prod volume)
 refine (HI.mk I.integral_prod_right rfl).to (fun x=>?_) ?_
 --> x : X  ⊢ f x / r x = ∫ (x_1 : ℝ) in Set.Ioi 0, π * (f (x_1, x).2 * ga (x_1, x).1 (r (x_1, x).2 ^ 2))
 · simp only [mul_left_comm π];rw [integral_const_mul,Rr (q x)];/-> ⊢ f x / r x = f x * (1 / r x) -/ ring
 --> ⊢ B s d = ∫ (x : X), ∫ (x_1 : ℝ) in Set.Ioi 0, π * (f (x_1, x).2 * ga (x_1, x).1 (r (x_1, x).2 ^ 2))
 · rw [←integral_prod_symm _ I,integral_prod _ I,←Br h];/-> ⊢ ∫ (t : ℝ) in Set.Ioi 0, π * ga (s + t) d = ∫ (x : ℝ) in Set.Ioi 0, ∫ (y : X), π * (f (x, y).2 * ga (x, y).1 (r (x, y).2 ^ 2)) -/ exact integral_congr_ae (E.mono fun t k=>k.2.symm)
lemma C1 (h:0< s) (A D):HI (fun x=>G s A x/‖x-D‖) (B s (‖A-D‖^2)) :=
 cou h (by unfold G ga;fun_prop) (by fun_prop) (fun _=>ga0 _ _) (fun _=>norm_nonneg _) fun _ k=>GO h k A D
lemma C2 (h:0< s) (k:0<u) (A D):HI (fun x:Space×Space=>G s A x.1*G u D x.2/‖x.1-x.2‖) (B (s+u) (‖A-D‖^2)) := by
 refine cou (add_pos h k) (by unfold G ga;fun_prop) (by fun_prop) (fun _=>mul_nonneg (ga0 _ _) (ga0 _ _)) (fun _=>norm_nonneg _) fun t p=>?_
 --> t : ℝ;  p : t > 0
 --> ⊢ HI (fun x => G s A x.1 * G u D x.2 * ga t (‖x.1 - x.2‖ ^ 2)) (ga (s + u + t) (‖A - D‖ ^ 2))
 have e (x):HI (fun y=>G s A x*G u D y*ga t (‖x-y‖^2)) (G s A x*G (u+t) D x) :=
  ((GO k p D x).mul (G s A x)).to (fun y=>by rw [norm_sub_rev,mul_assoc];rfl) (by rw [norm_sub_rev];/-> x : Space  ⊢ G s A x * G (u + t) D x = G s A x * ga (u + t) (‖x - D‖ ^ 2) -/ rfl)
 have J:=GO h (add_pos k p) A D
 --> J : HI (fun x => G s A x * G (u + t) D x) (ga (s + (u + t)) (‖A - D‖ ^ 2))
 have I:=ton (F:=fun x:Space×Space=>G s A x.1*G u D x.2*ga t (‖x.1-x.2‖^2)) (by unfold G ga;fun_prop) (fun _=>by unfold G ga;positivity) (.of_forall e) J.1
 --> I : Integrable (fun x => G s A x.1 * G u D x.2 * ga t (‖x.1 - x.2‖ ^ 2)) (volume.prod volume)
 refine ⟨I,(integral_prod _ I).trans ?_⟩
 --> ⊢ ∫ (x : Space) (y : Space), G s A (x, y).1 * G u D (x, y).2 * ga t (‖(x, y).1 - (x, y).2‖ ^ 2) = ga (s + u + t) (‖A - D‖ ^ 2)
 simp only [(e _).2,J.2,add_assoc]
end
lemma pos {ι:Type} (S:Finset ι) (q s:ι→ℝ) (A:ι→Space) (h:∀i∈S,0< s i):0≤∑i∈S,∑j∈S,q i*q j*B (s i+s j) (‖A i-A j‖^2) := by
 have p (z) (m:z∈S×ˢS):=add_pos (h _ (mem_product.1 m).1) (h _ (mem_product.1 m).2)
 --> p : ∀ z ∈ S ×ˢ S, 0 < s z.1 + s z.2
 have:0≤∫t in Set.Ioi 0,∑z∈S×ˢS,q z.1*q z.2*(π*ga (s z.1+s z.2+t) (‖A z.1-A z.2‖^2)) := by
  refine setIntegral_nonneg measurableSet_Ioi fun t (k:0<t)=>?_
  --> t : ℝ;  k : 0 < t
  --> ⊢ 0 ≤ ∑ z ∈ S ×ˢ S, q z.1 * q z.2 * (π * ga (s z.1 + s z.2 + t) (‖A z.1 - A z.2‖ ^ 2))
  have I:=hsum S fun i a=>hsum S fun j b=>((GO (add_pos (h i a) (half_pos k)) (add_pos (h j b) (half_pos k)) (A i) (A j)).mul π).mul (q i*q j)
  --> I : HI (fun x => ∑ i ∈ S, ∑ i_1 ∈ S, q i * q i_1 * (π * (G (s i + t / 2) (A i) x * G (s i_1 + t / 2) (A i_1) x))) (∑ i ∈ S, ∑ i_1 ∈ S, q i * q i_1 * (π * ga (s i + t / 2 + (s i_1 + t / 2)) (‖A i - A i_1‖ ^ 2)))
  refine le_of_le_of_eq (integral_nonneg fun x=>?_) (I.to (g:=fun x=>π*(∑i∈S,q i*G (s i+t/2) (A i) x)^2) (fun x=>?_) ?_).2
  --> x : Space  ⊢ 0 x ≤ π * (∑ i ∈ S, q i * G (s i + t / 2) (A i) x) ^ 2
  · exact mul_nonneg pi_pos.le (sq_nonneg _)
  --> x : Space
  --> ⊢ π * (∑ i ∈ S, q i * G (s i + t / 2) (A i) x) ^ 2 = ∑ i ∈ S, ∑ i_1 ∈ S, q i * q i_1 * (π * (G (s i + t / 2) (A i) x * G (s i_1 + t / 2) (A i_1) x))
  · rw [sq,sum_mul_sum];simp only [mul_sum];sc;sc;/-> x✝³ : ι;  x✝² : x✝³ ∈ S;  x✝¹ : ι;  x✝ : x✝¹ ∈ S  ⊢ π * (q x✝³ * G (s x✝³ + t / 2) (A x✝³) x * (q x✝¹ * G (s x✝¹ + t / 2) (A x✝¹) x)) = q x✝³ * q x✝¹ * (π * (G (s x✝³ + t / 2) (A x✝³) x * G (s x✝¹ + t / 2) (A x✝¹) x)) -/ ring
  --> ⊢ … = ∑ i ∈ S, ∑ i_1 ∈ S, q i * q i_1 * (π * ga (s i + t / 2 + (s i_1 + t / 2)) (‖A i - A i_1‖ ^ 2))
  · rw [sum_product];sc;sc;congr 3;/-> x✝³ : ι;  x✝² : x✝³ ∈ S;  x✝¹ : ι;  x✝ : x✝¹ ∈ S  ⊢ s (x✝³, x✝¹).1 + s (x✝³, x✝¹).2 + t = s x✝³ + t / 2 + (s x✝¹ + t / 2) -/ ring
 rw [integral_finset_sum _ fun z m=>(Bi (p z m) _).const_mul _] at this
 --> this : 0 ≤ ∑ i ∈ S ×ˢ S, ∫ (a : ℝ) in Set.Ioi 0, q i.1 * q i.2 * (π * ga (s i.1 + s i.2 + a) (‖A i.1 - A i.2‖ ^ 2))
 rw [←sum_product'];/-> ⊢ 0 ≤ ∑ x ∈ S ×ˢ S, q x.1 * q x.2 * B (s x.1 + s x.2) (‖A x.1 - A x.2‖ ^ 2) -/ exact this.trans_eq (sum_congr rfl fun z m=>by rw [integral_const_mul,Br (p z m)])
abbrev Cf (N:ℕ):=Fin N→Space
lemma one {N} (i:Fin N) {f:Fin N→Space→ℝ} {a:Fin N→ℝ} (h:∀l,HI (f l) (a l)) {g:Space→ℝ} {v} (k:HI g v):HI (fun x:Cf N=>g (x i)*∏l∈univ.erase i,f l (x l)) (v*∏l∈univ.erase i,a l) := by
 refine (hprod (f:=fun l x=>if l=i then g x else f l x) (a:=fun l=>if l=i then v else a l) fun l=>by split_ifs;exacts [k,h l]).to (fun x=>?_) ?_ <;> simp [prod_ite,filter_eq',filter_ne']
lemma two {N} (i j:Fin N) (n:j≠i) {f:Fin N→Space→ℝ} {a:Fin N→ℝ} (h:∀l,HI (f l) (a l)) {g:Space×Space→ℝ} {v} (k:HI g v):HI (fun x:Cf N=>g (x i,x j)*∏l∈(univ.erase i).erase j,f l (x l)) (v*∏l∈(univ.erase i).erase j,a l) := by
 obtain ⟨M,rfl⟩:∃M,N=M+2:=⟨N-2,by omega⟩
 obtain ⟨j,rfl⟩:=Fin.exists_succAbove_eq n
 --> j : Fin (M + 1);  n : i.succAbove j ≠ i
 --> ⊢ HI (fun x => g (x i, x (i.succAbove j)) * ∏ l ∈ (univ.erase i).erase (i.succAbove j), f l (x l)) (v * ∏ l ∈ (univ.erase i).erase (i.succAbove j), a l)
 have e (b:Fin (M+2)→ℝ):∏l∈(univ.erase i).erase (i.succAbove j),b l=∏l,b (i.succAbove (j.succAbove l)) := by
  rw [←filter_ne',prod_filter,←filter_ne',prod_filter,Fin.prod_univ_succAbove _ i,Fin.prod_univ_succAbove _ j];/-> ⊢ (if i ≠ i then if i ≠ i.succAbove j then b i else 1 else 1) * ((if i.succAbove j ≠ i then if i.succAbove j ≠ i.succAbove j then b (i.succAbove j) else 1 else 1) * ∏ i_1, if i.succAbove (j.succAbove i_1) ≠ i then if i.succAbove (j.succAbove i_1) ≠ i.succAbove j then b (i.succAbove (j.succAbove i_1)) else 1 else 1) = … -/ simp
 simp only [e]
 --> ⊢ HI (fun x => g (x i, x (i.succAbove j)) * ∏ l, f (i.succAbove (j.succAbove l)) (x (i.succAbove (j.succAbove l)))) (v * ∏ l, a (i.succAbove (j.succAbove l)))
 exact (((k.pr (hprod fun l=>h (i.succAbove (j.succAbove l)))).comp MeasurableEquiv.prodAssoc.symm volume_preserving_prodAssoc.symm).comp ((MeasurableEquiv.refl Space).prodCongr (.piFinSuccAbove (fun _=>Space) j)) ((MeasurePreserving.id volume).prod (volume_preserving_piFinSuccAbove (fun _=>Space) j))).comp _ (volume_preserving_piFinSuccAbove (fun _=>Space) i)
def ee {N} (i:Fin N) (k:Fin 3):Cf N:=Pi.single i (EuclideanSpace.single k 1)
def pt (f:ℕ→ℝ):Space:=WithLp.toLp 2 fun k=>f k
lemma ptd (f g):‖pt f-pt g‖^2=∑k∈range 3,(f k-g k)^2 := by rw [ns,sum_range];rfl
def P (a:ℕ):=pt (np a)
lemma Pd (a b):nd a b=‖P a-P b‖^2:=(ptd _ _).symm
lemma nuc:nuclei=[0,1,2,3,4,5,6].map fun a=>(Z a,P a) := by
 have e (f):pt f=!₂[f 0,f 1,f 2] := by ext k;/-> k : Fin 3  ⊢ (pt f).ofLp k = !₂[f 0, f 1, f 2].ofLp k -/ fin_cases k <;> rfl
 simp [nuclei,P,e,np,Z]
lemma nr:nuclearRepulsion nuclei=NR := by
 simp [nuc,nuclearRepulsion,NR,sum_range_succ,Pd,add_assoc]
lemma pot {N} (x:Cf N):coulomb nuclei x=(∑i,∑j,1/‖x i-x j‖)/2-∑a∈range 7,Z a*∑i,1/‖x i-P a‖ := by
 rw [coulomb,sum_sub_distrib];congr 1
 --> ⊢ ∑ x_1, ∑ j < x_1, 1 / ‖x x_1 - x j‖ = (∑ i, ∑ j, 1 / ‖x i - x j‖) / 2
 · have e (i j):1/‖x i-x j‖=(if j< i then 1/‖x i-x j‖ else 0)+(if i<j then 1/‖x j-x i‖ else 0) := by
    rcases lt_trichotomy i j with h|h|h
    --> h : i < j
    · simp [h,h.not_gt,norm_sub_rev]
    --> h : i = j
    · simp [h]
    --> h : j < i
    · simp [h,h.not_gt]
   rw [sum_congr rfl fun i _=>sum_congr (s₁:=univ) rfl fun j _=>e i j]
   --> ⊢ ∑ x_1, ∑ j < x_1, 1 / ‖x x_1 - x j‖ = (∑ i, ∑ j, ((if j < i then 1 / ‖x i - x j‖ else 0) + if i < j then 1 / ‖x j - x i‖ else 0)) / 2
   simp only [sum_add_distrib];rw [sum_comm (f:=fun i j=>if i<j then 1/‖x j-x i‖ else 0)]
   --> ⊢ ∑ x_1, ∑ j < x_1, 1 / ‖x x_1 - x j‖ = ((∑ x_1, ∑ x_2, if x_2 < x_1 then 1 / ‖x x_1 - x x_2‖ else 0) + ∑ y, ∑ x_1, if x_1 < y then 1 / ‖x y - x x_1‖ else 0) / 2
   simp [←sum_filter,filter_gt_eq_Iio]
 --> ⊢ ∑ x_1, (List.map (fun n => n.1 / ‖x x_1 - n.2‖) nuclei).sum = ∑ a ∈ range 7, Z a * ∑ i, 1 / ‖x i - P a‖
 · simp only [mul_sum];rw [sum_comm];sc;simp [nuc,sum_range_succ];/-> x✝¹ : Fin N;  x✝ : x✝¹ ∈ univ  ⊢ Z 0 / ‖x x✝¹ - P 0‖ + (Z 1 / ‖x x✝¹ - P 1‖ + (Z 2 / ‖x x✝¹ - P 2‖ + (Z 3 / ‖x x✝¹ - P 3‖ + (Z 4 / ‖x x✝¹ - P 4‖ + (Z 5 / ‖x x✝¹ - P 5‖ + Z 6 / ‖x x✝¹ - P 6‖))))) = Z 0 * ‖x x✝¹ - P 0‖⁻¹ + Z 1 * ‖x x✝¹ - P 1‖⁻¹ + Z 2 * ‖x x✝¹ - P 2‖⁻¹ + Z 3 * ‖x x✝¹ - P 3‖⁻¹ + Z 4 * ‖x x✝¹ - P 4‖⁻¹ + Z 5 * ‖x x✝¹ - P 5‖⁻¹ + Z 6 * ‖x x✝¹ - P 6‖⁻¹ -/ ring
lemma en {N} (f:Cf N→ℝ) (x):kinetic (molecule N 7 nuclei).mass f x+(molecule N 7 nuclei).potential x*f x^2=(∑k,∑i,fderiv ℝ f x (ee i k)^2)/2+(coulomb nuclei x+NR)*f x^2 := by
 rw [sum_comm];/-> ⊢ … = (∑ y, ∑ x_1, (fderiv ℝ f x) (ee y x_1) ^ 2) / 2 + (coulomb nuclei x + NR) * f x ^ 2 -/ simp only [molecule,kinetic,nr,ee,mul_one,sum_div]
lemma potI {N} {f:Cf N→ℝ} {w:Fin N→Fin N→ℝ} {v:ℕ→Fin N→ℝ} {n} (h:∀i j,HI (fun x=>f x/‖x i-x j‖) (w i j)) (k:∀a i,HI (fun x=>f x/‖x i-P a‖) (v a i)) (l:HI f n):HI (fun x=>(coulomb nuclei x+NR)*f x) ((∑i,∑j,w i j)/2-∑a∈range 7,Z a*∑i,v a i+NR*n) := by
 refine ((((hsum univ fun i _=>hsum univ fun j _=>h i j).div 2).sub (hsum (range 7) fun a _=>(hsum univ fun i _=>k a i).mul (Z a))).add (l.mul NR)).to (fun x=>?_) rfl
 --> x : Cf N
 --> ⊢ (coulomb nuclei x + NR) * f x = (∑ i, ∑ i_1, f x / ‖x i - x i_1‖) / 2 - ∑ i ∈ range 7, Z i * ∑ i_1, f x / ‖x i_1 - P i‖ + NR * f x
 simp only [pot,div_eq_mul_inv,one_mul,←mul_sum,mul_left_comm (Z _) (f x)];/-> ⊢ ((∑ x_1, ∑ x_2, ‖x x_1 - x x_2‖⁻¹) * 2⁻¹ - ∑ x_1 ∈ range 7, Z x_1 * ∑ x_2, ‖x x_2 - P x_1‖⁻¹ + NR) * f x = (f x * ∑ i, ∑ i_1, ‖x i - x i_1‖⁻¹) * 2⁻¹ - f x * ∑ i ∈ range 7, Z i * ∑ i_1, ‖x i_1 - P i‖⁻¹ + NR * f x -/ ring
section
variable {N:ℕ}
lemma loc {r f:Cf N→ℝ} (h:Integrable fun x:Cf N=>(∏l,G 1 0 (x l))/r x) (c:Continuous f) (k:HasCompactSupport f):Integrable fun x=>f x/r x := by
 have p (x:Cf N):(∏l,G 1 0 (x l))≠0:=prod_ne_zero_iff.2 fun _ _=>by unfold G ga;/-> x : Cf N;  x✝¹ : Fin N;  x✝ : x✝¹ ∈ univ  ⊢ rexp (-‖x x✝¹ - 0‖ ^ 2 / 1) / √(π * 1) ^ 3 ≠ 0 -/ positivity
 have d:Continuous fun x:Cf N=>∏l,G 1 0 (x l):=by unfold G ga;/-> ⊢ Continuous fun x => ∏ l, rexp (-‖x l - 0‖ ^ 2 / 1) / √(π * 1) ^ 3 -/ fun_prop
 refine (h.locallyIntegrable.integrable_smul_left_of_hasCompactSupport (c.mul (d.inv₀ p)) k.mul_right).congr (.of_forall fun x=>?_)
 --> x : Cf N
 --> ⊢ (fun x => (f * (fun x => ∏ l, G 1 0 (x l))⁻¹) x • ((∏ l, G 1 0 (x l)) / r x)) x = (fun x => f x / r x) x
 have:=p x
 --> this : ∏ l, G 1 0 (x l) ≠ 0
 simp;/-> ⊢ f x * (∏ l, G 1 0 (x l))⁻¹ * ((∏ l, G 1 0 (x l)) / r x) = f x / r x -/ field_simp
lemma L1 (i:Fin N) (A):Integrable fun x:Cf N=>(∏l,G 1 0 (x l))/‖x i-A‖ :=
 ((one i (fun _=>G0 one_pos 0) (C1 one_pos 0 A)).to (fun x=>by rw [←mul_prod_erase _ _ (mem_univ i)];ring) rfl).1
lemma p2 {i j:Fin N} (h:j≠i) (f:Fin N→ℝ):∏l,f l=f i*f j*∏l∈(univ.erase i).erase j,f l := by
 rw [mul_assoc,mul_prod_erase _ _ (by simp [h]),mul_prod_erase _ _ (mem_univ i)]
lemma L2 (i j:Fin N):Integrable fun x:Cf N=>(∏l,G 1 0 (x l))/‖x i-x j‖ := by
 by_cases h:j=i
 --> h : j = i
 · simp [h]
 --> h : ¬j = i
 exact ((two i j h (fun _=>G0 one_pos 0) (C2 one_pos one_pos 0 0)).to (fun x=>by rw [p2 h];ring) rfl).1
lemma ae1 (i:Fin N) (A):∀ᵐx:Cf N,x i≠A:=by rw [volume_pi];exact Measure.ae_eval_ne (fun _:Fin N=>(volume:Measure Space)) i A
lemma ae2 (i j:Fin N):∀ᵐx:Cf N,i≠j→x i≠x j := by
 by_cases h:i=j
 · simp [h]
 have:=Measure.addHaar_submodule (volume:Measure (Cf N)) (LinearMap.eqLocus (LinearMap.proj i:Cf N→ₗ[ℝ]Space) (LinearMap.proj j)) (fun e=>by
  have:=Submodule.eq_top_iff'.1 e (ee j 0)
  simp [ee,h] at this
  simpa using congrArg (fun x:Space=>x 0) this)
 exact (measure_eq_zero_iff_ae_notMem.1 this).mono fun x h _=>h
lemma ci {f g:Cf N→ℝ} (k:HasCompactSupport f) (c:Continuous g) (z:∀x,f x=0→ g x=0):Integrable g:=c.integrable_of_hasCompactSupport (k.mono fun x=>mt (z x))
lemma lim0 {f:Cf N→ℝ} (k:HasCompactSupport f) (i:Fin N) (A:Space) (F:ℝ→ℝ→Cf N→ℝ) (c:Continuous fun p:ℝ×ℝ×Cf N=>F √(‖p.2.2 i-A‖^2+p.1) p.2.1 p.2.2) (z:∀a b x,f x=0→F a b x=0)
 (h:∀e>0,HI (fun x=>F √(‖x i-A‖^2+e) (‖x i-A‖/√(‖x i-A‖^2+e)) x/√(‖x i-A‖^2+e)) 0):HI (fun x=>F ‖x i-A‖ 1 x/‖x i-A‖) 0 := by
 refine ⟨loc (L1 i A) (by simpa [Function.comp_def] using c.comp (f:=fun x=>(0,1,x)) (by fun_prop)) (k.mono fun x=>mt (z _ _ x)),?_⟩
 --> ⊢ ∫ (x : Cf N), F ‖x i - A‖ 1 x / ‖x i - A‖ = 0
 obtain ⟨M,m⟩:=((isCompact_Icc (a:=(0:ℝ)) (b:=1)).prod ((isCompact_Icc (a:=(0:ℝ)) (b:=1)).prod k)).exists_bound_of_continuousOn c.continuousOn
 --> M : ℝ
 --> m : ∀ x ∈ Set.Icc 0 1 ×ˢ Set.Icc 0 1 ×ˢ tsupport f, ‖F (√(‖x.2.2 i - A‖ ^ 2 + x.1)) x.2.1 x.2.2‖ ≤ M
 obtain ⟨b,b1,-,bk,b0⟩:=exists_continuous_one_zero_of_isCompact k isClosed_empty (Set.disjoint_empty _)
 --> b : C(Cf N, ℝ);  b1 : Set.EqOn (⇑b) 1 (tsupport f);  bk : HasCompactSupport ⇑b
 --> b0 : ∀ (x : Cf N), b x ∈ Set.Icc 0 1
 have E:∀ᶠe in nhdsWithin (0:ℝ) (Set.Ioi 0),e∈Set.Ioo 0 1:=Ioo_mem_nhdsGT one_pos
 refine tendsto_nhds_unique (tendsto_integral_filter_of_dominated_convergence _ (E.mono fun e p=>(h e p.1).1.1) (E.mono fun e p=>(ae1 i A).mono fun x n=>?_) (loc (f:=fun x=>|M| *b x) (L1 i A) (by fun_prop) bk.mul_left) ?_) (tendsto_const_nhds.congr' (E.mono fun e p=>(h e p.1).2.symm))
 --> e : ℝ;  p : e ∈ Set.Ioo 0 1;  x : Cf N;  n : x i ≠ A
 --> ⊢ ‖F (√(‖x i - A‖ ^ 2 + e)) (‖x i - A‖ / √(‖x i - A‖ ^ 2 + e)) x / √(‖x i - A‖ ^ 2 + e)‖ ≤ |M| * b x / ‖x i - A‖
 · have r:=norm_sub_pos_iff.2 n
   --> r : 0 < ‖x i - A‖
   have l:‖x i-A‖≤√(‖x i-A‖^2+e):=le_sqrt_of_sq_le (by linarith [p.1])
   have:=(b0 x).1
   --> this : 0 ≤ b x
   rw [norm_div,norm_of_nonneg (sqrt_nonneg _)];refine div_le_div₀ (by positivity) ?_ r l
   --> ⊢ ‖F (√(‖x i - A‖ ^ 2 + e)) (‖x i - A‖ / √(‖x i - A‖ ^ 2 + e)) x‖ ≤ |M| * b x
   by_cases t:x∈tsupport f
   --> t : x ∈ tsupport f
   · rw [b1 t,Pi.one_apply,mul_one]
     --> ⊢ ‖F (√(‖x i - A‖ ^ 2 + e)) (‖x i - A‖ / √(‖x i - A‖ ^ 2 + e)) x‖ ≤ |M|
     exact (m (e,‖x i-A‖/√(‖x i-A‖^2+e),x) ⟨⟨p.1.le,p.2.le⟩,⟨by positivity,div_le_one_of_le₀ l (sqrt_nonneg _)⟩,t⟩).trans (le_abs_self _)
   --> t : x ∉ tsupport f
   · rw [z _ _ _ (image_eq_zero_of_notMem_tsupport t),norm_zero];/-> ⊢ 0 ≤ |M| * b x -/ positivity
 --> ⊢ ∀ᵐ (a : Cf N), Filter.Tendsto (fun n => F (√(‖a i - A‖ ^ 2 + n)) (‖a i - A‖ / √(‖a i - A‖ ^ 2 + n)) a / √(‖a i - A‖ ^ 2 + n)) (nhdsWithin 0 (Set.Ioi 0)) (nhds (F ‖a i - A‖ 1 a / ‖a i - A‖))
 · filter_upwards [ae1 i A] with x n
   --> x : Cf N;  n : x i ≠ A
   --> ⊢ Filter.Tendsto (fun n => F (√(‖x i - A‖ ^ 2 + n)) (‖x i - A‖ / √(‖x i - A‖ ^ 2 + n)) x / √(‖x i - A‖ ^ 2 + n)) (nhdsWithin 0 (Set.Ioi 0)) (nhds (F ‖x i - A‖ 1 x / ‖x i - A‖))
   have r:=(norm_sub_pos_iff.2 n).ne'
   --> r : ‖x i - A‖ ≠ 0
   have q:ContinuousAt (fun e=>√(‖x i-A‖^2+e)) 0:=by fun_prop
   have w:√(‖x i-A‖^2+0)≠0:=by simpa using r
   have:=((c.continuousAt.comp (f:=fun e=>(e,‖x i-A‖/√(‖x i-A‖^2+e),x)) (continuousAt_id.prodMk ((continuousAt_const.div q w).prodMk continuousAt_const))).div q w).tendsto.mono_left (nhdsWithin_le_nhds (s:=Set.Ioi 0))
   --> this : Filter.Tendsto (((fun p => F (√(‖p.2.2 i - A‖ ^ 2 + p.1)) p.2.1 p.2.2) ∘ fun e => (e, ‖x i - A‖ / √(‖x i - A‖ ^ 2 + e), x)) / fun e => √(‖x i - A‖ ^ 2 + e)) (nhdsWithin 0 (Set.Ioi 0)) (nhds ((((fun p => F (√(‖p.2.2 i - A‖ ^ 2 + p.1)) p.2.1 p.2.2) ∘ fun e => (e, ‖x i - A‖ / √(‖x i - A‖ ^ 2 + e), x)) / fun e => √(‖x i - A‖ ^ 2 + e)) 0))
   simpa [Pi.div_def,div_self r] using this
lemma ibp {f:Cf N→ℝ} (d:ContDiff ℝ (⊤:ℕ∞) f) (K:HasCompactSupport f) (i:Fin N) (A:Space) {h g:ℝ→ℝ} (D:∀r,HasDerivAt h (g r) r) (c:Continuous g):HI (fun x=>((g ‖x i-A‖*‖x i-A‖+h ‖x i-A‖*2)*f x^2+2*f x*h ‖x i-A‖*∑k,(x i k-A k)*fderiv ℝ f x (ee i k))/‖x i-A‖) 0 := by
 have c1:=d.continuous
 --> c1 : Continuous f
 have c2:=d.continuous_fderiv (by simp)
 --> c2 : Continuous (fderiv ℝ f)
 have c3:Continuous h:=continuous_iff_continuousAt.2 fun r=>(D r).continuousAt
 refine (lim0 K i A (fun r t x=>(g r*r*t^2+h r*(3-t^2))*f x^2+2*f x*h r*∑k,(x i k-A k)*fderiv ℝ f x (ee i k)) (by fun_prop) (by intro a b x z;simp [z]) fun e p=>?_).to (fun x=>by ring) rfl
 --> e : ℝ;  p : e > 0
 --> ⊢ HI (fun x => ((g √(‖x i - A‖ ^ 2 + e) * √(‖x i - A‖ ^ 2 + e) * (‖x i - A‖ / √(‖x i - A‖ ^ 2 + e)) ^ 2 + h √(‖x i - A‖ ^ 2 + e) * (3 - (‖x i - A‖ / √(‖x i - A‖ ^ 2 + e)) ^ 2)) * f x ^ 2 + 2 * f x * h √(‖x i - A‖ ^ 2 + e) * …) / √(‖x i - A‖ ^ 2 + e)) 0
 let r (x:Cf N):=√(‖x i-A‖^2+e)
 have rp (x):r x≠0:=by positivity
 have rc:Continuous r:=by fun_prop
 have I (k):HI (fun x=>((g (r x)-h (r x)/r x)*((x i k-A k)/r x)^2+h (r x)/r x)*f x^2+2*f x*h (r x)/r x*(x i k-A k)*fderiv ℝ f x (ee i k)) 0 := by
  have key (u v:Cf N→ℝ) (a:Integrable u) (b:Integrable v) (l:∀x,HasLineDerivAt ℝ u (v x) x (ee i k)):HI v 0:=⟨b,by
   --> u v : Cf N → ℝ;  a : Integrable u volume;  b : Integrable v volume
   --> l : ∀ (x : Cf N), HasLineDerivAt ℝ u (v x) x (ee i k)  ⊢ ∫ (x : Cf N), v x = 0
   simpa using integral_bilinear_hasLineDerivAt_right_eq_neg_left_of_integrable (μ:=volume) (B:=ContinuousLinearMap.mul ℝ ℝ) (f:=fun _=>1) (f':=fun _=>0) (g:=u) (g':=v) (v:=ee i k) (by simp) (by simpa) (by simpa) (fun _ _=>by exact hasDerivAt_const (0:ℝ) (1:ℝ)) fun x _=>l x⟩
  refine key (fun x=>h (r x)/r x*(x i k-A k)*f x^2) _ (ci K (by fun_prop (disch:=exact rp)) (by intro x z;simp [z])) (ci K (by fun_prop (disch:=exact rp)) (by intro x z;simp [z])) fun x=>?_
  --> x : Cf N
  --> ⊢ HasLineDerivAt ℝ (fun x => h (r x) / r x * ((x i).ofLp k - A.ofLp k) * f x ^ 2) (… + …) x (ee i k)
  have y (l):HasDerivAt (fun t:ℝ=>(x+t•ee i k) i l-A l) (if l=k then 1 else 0) 0 := by
   refine ((((hasDerivAt_id' (0:ℝ)).mul_const (ee i k i l)).const_add (x i l)).sub_const (A l)).congr_deriv ?_
   --> ⊢ 1 * (ee i k i).ofLp l = if l = k then 1 else 0
   simp [ee]
  have R:HasDerivAt (fun t:ℝ=>r (x+t•ee i k)) ((x i k-A k)/r x) 0 := by
   simp only [r,ns]
   --> ⊢ HasDerivAt (fun t => √(∑ x_1, (((x + t • ee i k) i).ofLp x_1 - A.ofLp x_1) ^ 2 + e)) (((x i).ofLp k - A.ofLp k) / √(∑ x_1, ((x i).ofLp x_1 - A.ofLp x_1) ^ 2 + e)) 0
   refine (((HasDerivAt.fun_sum (u:=univ) fun l _=>(y l).fun_pow 2).add_const e).sqrt (by positivity)).congr_deriv ?_
   --> ⊢ (∑ i_1, ↑2 * (((x + 0 • ee i k) i).ofLp i_1 - A.ofLp i_1) ^ (2 - 1) * if i_1 = k then 1 else 0) / (2 * √(∑ i_1, (((x + 0 • ee i k) i).ofLp i_1 - A.ofLp i_1) ^ 2 + e)) = ((x i).ofLp k - A.ofLp k) / …
   simp;/-> ⊢ 2 * ((x i).ofLp k - A.ofLp k) / (2 * …) = ((x i).ofLp k - A.ofLp k) / √(∑ x_1, ((x i).ofLp x_1 - A.ofLp x_1) ^ 2 + e) -/ field_simp
  have F:HasDerivAt (fun t:ℝ=>f (x+t•ee i k)) _ 0:=(d.differentiable (by simp) x).hasFDerivAt.hasLineDerivAt (ee i k)
  --> F : HasDerivAt (fun t => f (x + t • ee i k)) ((fderiv ℝ f x) (ee i k)) 0
  refine (((((D _).comp 0 R).div R (rp _)).mul (y k)).mul (F.fun_pow 2)).congr_deriv ?_
  have:=rp x
  --> this : r x ≠ 0  ⊢ (long)
  simp;/-> ⊢ ((g (r x) * (((x i).ofLp k - A.ofLp k) / r x) * r x - h (r x) * (((x i).ofLp k - A.ofLp k) / r x)) / r x ^ 2 * ((x i).ofLp k - A.ofLp k) + h (r x) / r x) * f x ^ 2 + … * (2 * f x * (fderiv ℝ f x) (ee i k)) = … + … -/ field_simp
 refine (hsum univ fun k _=>I k).to (fun x=>?_) (by simp)
 --> x : Cf N
 --> ⊢ … = ∑ i_1, (((g (r x) - h (r x) / r x) * (((x i).ofLp i_1 - A.ofLp i_1) / r x) ^ 2 + h (r x) / r x) * f x ^ 2 + 2 * f x * h (r x) / r x * ((x i).ofLp i_1 - A.ofLp i_1) * (fderiv ℝ f x) (ee i i_1))
 rw [show √(‖x i-A‖^2+e)=r x from rfl,div_pow,ns];have:=rp x
 --> this : r x ≠ 0
 --> ⊢ ((g (r x) * r x * ((∑ k, ((x i).ofLp k - A.ofLp k) ^ 2) / r x ^ 2) + h (r x) * (3 - (∑ k, ((x i).ofLp k - A.ofLp k) ^ 2) / r x ^ 2)) * f x ^ 2 + 2 * f x * h (r x) * …) / r x = …
 simp only [Fin.sum_univ_three];field_simp;ring
def sp (a e:ℕ) (r:ℝ):=∑j∈range 16,co a j*pp a j r^e
lemma spd (a r):HasDerivAt (sp a 2) (-2*sp a 1 r) r := by
 have q (x:ℝ):HasDerivAt (fun x:ℝ=>max x 0^2) (2*max x 0) x := by
  refine hasDerivAt_of_hasDerivAt_of_ne' (g:=fun x:ℝ=>2*max x 0) (x:=0) (fun y n=>?_) (by fun_prop) (by fun_prop) x
  --> y : ℝ;  n : y ≠ 0  ⊢ HasDerivAt (fun x => max x 0 ^ 2) (2 * max y 0) y
  rcases n.lt_or_gt with h|h
  --> h : y < 0
  · exact ((hasDerivAt_const y (0:ℝ)).congr_deriv (by simp [h.le])).congr_of_eventuallyEq ((eventually_lt_nhds h).mono fun z h=>by simp [h.le])
  --> h : 0 < y
  · exact ((hasDerivAt_pow 2 y).congr_deriv (by simp [h.le])).congr_of_eventuallyEq ((eventually_gt_nhds h).mono fun z h=>by simp [h.le])
 refine (HasDerivAt.fun_sum (u:=range 16) fun j _=>((q _).comp r ((hasDerivAt_id' r).const_sub (kn a j))).const_mul (co a j)).congr_deriv ?_
 --> ⊢ ∑ i ∈ range 16, co a i * (2 * max (kn a i - r) 0 * -1) = -2 * sp a 1 r
 simp only [sp,pp,mul_sum];sc;/-> x✝ : x✝¹ ∈ range 16  ⊢ co a x✝¹ * (2 * max (kn a x✝¹ - r) 0 * -1) = -2 * (co a x✝¹ * max (kn a x✝¹ - r) 0 ^ 1) -/ ring
lemma lo (a c e) {l r u:ℝ} (h:l≤r) (k:r≤u):low a c e l u≤c*sp a e r := by
 rw [sp,mul_sum];refine sum_le_sum fun j _=>?_
 --> j : ℕ;  x✝ : j ∈ range 16
 --> ⊢ min (c * co a j * pp a j u ^ e) (c * co a j * pp a j l ^ e) ≤ c * (co a j * pp a j r ^ e)
 have p:pp a j u^e≤pp a j r^e:=by unfold pp;/-> ⊢ max (kn a j - u) 0 ^ e ≤ max (kn a j - r) 0 ^ e -/ gcongr
 have q:pp a j r^e≤pp a j l^e:=by unfold pp;/-> ⊢ max (kn a j - r) 0 ^ e ≤ max (kn a j - l) 0 ^ e -/ gcongr
 rcases le_total 0 (c*co a j) with z|z
 --> z : 0 ≤ c * co a j
 · exact min_le_of_left_le (by nlinarith)
 --> z : c * co a j ≤ 0
 · exact min_le_of_right_le (by nlinarith)
def U (a r):= -sp a 1 r+sp a 2 r/r-sp a 2 r^2/2
lemma ball (F:Facts) (x:Space) (a) (m:a<7) (n:x≠P a) (h:‖x-P a‖<rad a):∃s>0,par 0≤U a ‖x-P a‖-B (s+s) 0/2-∑b∈range 7,Z b*tl (s+wid b) ‖x-P b‖ := by
 have p:=norm_sub_pos_iff.2 n
 --> p : 0 < ‖x - P a‖
 have tr (b):√(nd a b)≤‖x-P a‖+‖x-P b‖:=by simpa [Pd,dist_eq_norm] using dist_triangle_left (P a) (P b) x
 obtain ⟨R,w,z,-⟩:=F.1 a m
 --> R : 0 < rad a;  w : 0 < wid a;  z : 0 < Z a
 obtain ⟨s,l,u,s0,hl,hu,ur,c⟩:∃s l u,0< s∧l≤‖x-P a‖∧‖x-P a‖≤u∧u≤rad a∧0≤cell a s l u := by
  have d:0<rad a/500000:=by positivity
  have k:⌊‖x-P a‖/(rad a/500000)⌋₊<500000:=by rw [Nat.floor_lt (by positivity),div_lt_iff₀ d];push_cast;/-> ⊢ ‖x - P a‖ < 500000 * (rad a / 500000) -/ linarith
  have c:=F.2.2.1 a m _ k
  --> c : 0 < se a (⌊‖x - P a‖ / (rad a / 500000)⌋₊ / 1000) ∧ 0 ≤ cell a (se a (⌊‖x - P a‖ / (rad a / 500000)⌋₊ / 1000)) (↑⌊‖x - P a‖ / (rad a / 500000)⌋₊ * (rad a / 500000)) ((↑⌊‖x - P a‖ / (rad a / 500000)⌋₊ + 1) * (rad a / 500000))
  refine ⟨_,_,_,c.1,(le_div_iff₀ d).1 (Nat.floor_le (by positivity)),(div_le_iff₀ d).1 (Nat.lt_floor_add_one _).le,?_,c.2⟩
  --> ⊢ (↑⌊‖x - P a‖ / (rad a / 500000)⌋₊ + 1) * (rad a / 500000) ≤ rad a
  have:(⌊‖x-P a‖/(rad a/500000)⌋₊:ℝ)+1≤500000:=by exact_mod_cast k
  nlinarith
 refine ⟨s,s0,?_⟩
 --> ⊢ par 0 ≤ U a ‖x - P a‖ - B (s + s) 0 / 2 - ∑ b ∈ range 7, Z b * tl (s + wid b) ‖x - P b‖
 have S:∑b∈range 7,Z b*tl (s+wid b) ‖x-P b‖≤∑b∈range 7,((if b=a then Z b*tl (s+wid b) ‖x-P b‖ else 0)+if b=a then 0 else Z b*tl (s+wid b) (√(nd a b)-u)) := by
  refine sum_le_sum fun b k=>?_
  --> b : ℕ;  k : b ∈ range 7  ⊢ Z b * tl (s + wid b) ‖x - P b‖ ≤ … + …
  rw [mem_range] at k;obtain ⟨R,w,z,-⟩:=F.1 b k
  --> k : b < 7;  R : 0 < rad b;  w : 0 < wid b;  z : 0 < Z b
  split_ifs with e
  --> e : b = a  ⊢ Z b * tl (s + wid b) ‖x - P b‖ ≤ Z b * tl (s + wid b) ‖x - P b‖ + 0
  · simp
  --> e : ¬b = a  ⊢ Z b * tl (s + wid b) ‖x - P b‖ ≤ 0 + Z b * tl (s + wid b) (√(nd a b) - u)
  rw [zero_add];/-> ⊢ Z b * tl (s + wid b) ‖x - P b‖ ≤ Z b * tl (s + wid b) (√(nd a b) - u) -/ exact mul_le_mul_of_nonneg_left (Tm (add_pos s0 w) (by linarith [(F.2.1 a m b k).resolve_left (Ne.symm e)]) (by linarith [tr b])) z.le
 rw [sum_add_distrib,sum_ite_eq',if_pos (mem_range.2 m),tl] at S
 --> S : … ≤ Z a * (1 / ‖x - P a‖ - B (s + wid a) (‖x - P a‖ ^ 2)) + ∑ x ∈ range 7, if x = a then 0 else Z x * tl (s + wid x) (√(nd a x) - u)
 generalize ‖x-P a‖=r at *
 --> r : ℝ;  h : r < rad a;  p : 0 < r;  tr : ∀ (b : ℕ), √(nd a b) ≤ r + ‖x - P b‖;  hl : l ≤ r
 --> hu : r ≤ u;  S : … ≤ Z a * (1 / r - B (s + wid a) (r ^ 2)) + …
 --> ⊢ par 0 ≤ U a r - B (s + s) 0 / 2 - ∑ b ∈ range 7, Z b * tl (s + wid b) ‖x - P b‖
 have a1:=lo a 1 2 hl hu
 --> a1 : low a 1 2 l u ≤ 1 * sp a 2 r
 have a2:=lo a (-1) 2 hl hu
 --> a2 : low a (-1) 2 l u ≤ -1 * sp a 2 r
 have a3:=lo a (-1) 1 hl hu
 --> a3 : low a (-1) 1 l u ≤ -1 * sp a 1 r
 have a4:sp a 2 r^2≤ min (low a 1 2 l u) (low a (-1) 2 l u)^2:=by
  nlinarith only [(min_le_left _ (low a (-1) 2 l u)).trans a1,(min_le_right (low a 1 2 l u) _).trans a2]
 have a5:=mul_le_mul_of_nonneg_left (Bm (add_pos s0 w) p hu) z.le
 --> a5 : Z a * B (s + wid a) (u ^ 2) ≤ Z a * B (s + wid a) (r ^ 2)
 have key (v) (h:0≤low a 1 2 l u-Z a+min (v*l) (v*u)):Z a*(1/r)-sp a 2 r/r≤v := by
  have:min (v*l) (v*u)≤v*r:=by
   rcases le_total 0 v with z|z
   --> z : 0 ≤ v
   exacts [min_le_of_left_le (by nlinarith only [z,hl]),min_le_of_right_le (by nlinarith only [z,hu])]
  rw [mul_one_div,←sub_div,div_le_iff₀ p];/-> ⊢ Z a - sp a 2 r ≤ v * r -/ linarith
 have:=key _ c
 --> this : Z a * (1 / r) - sp a 2 r / r ≤ low a (-1) 1 l u - min (low a 1 2 l u) (low a (-1) 2 l u) ^ 2 / 2 + Z a * B (s + wid a) (u ^ 2) - B (s + s) 0 / 2 - par 0 - ∑ b ∈ range 7, if b = a then 0 else Z b * tl (s + wid b) (√(nd a b) - u)
 unfold U;/-> ⊢ par 0 ≤ -sp a 1 r + sp a 2 r / r - sp a 2 r ^ 2 / 2 - B (s + s) 0 / 2 - … -/ linarith
def Q (a) (x:Space) (f:ℝ) (d:Fin 3→ℝ):=((-2*sp a 1 ‖x-P a‖*‖x-P a‖+sp a 2 ‖x-P a‖*2)*f^2+2*f*sp a 2 ‖x-P a‖*∑k,(x k-P a k)*d k)/‖x-P a‖
lemma body (F:Facts) (x:Space) (n:∀a,x≠P a) (f d):∃s>0,(par 0+B (s+s) 0/2+∑b∈range 7,Z b*tl (s+wid b) ‖x-P b‖)*f^2≤(∑k,d k^2)/2+(∑a∈range 7,Q a x f d)/2 := by
 have z (a) (m:a<7) (h:rad a≤‖x-P a‖):Q a x f d=0 := by
  have (e) (p:e≠0):sp a e ‖x-P a‖=0:=sum_eq_zero fun j k=>by
   --> e : ℕ;  p : e ≠ 0;  j : ℕ;  k : j ∈ range 16  ⊢ co a j * pp a j ‖x - P a‖ ^ e = 0
   rw [pp,max_eq_right (by linarith [(F.1 a m).2.2.2 j (mem_range.1 k)])];/-> ⊢ co a j * 0 ^ e = 0 -/ simp [p]
  simp [Q,this]
 by_cases h:∃a<7,‖x-P a‖<rad a
 --> h : ∃ a < 7, ‖x - P a‖ < rad a
 · obtain ⟨a,m,h⟩:=h
   --> a : ℕ;  m : a < 7;  h : ‖x - P a‖ < rad a
   obtain ⟨s,p,l⟩:=ball F x a m (n a) h
   --> s : ℝ;  p : s > 0
   --> l : par 0 ≤ U a ‖x - P a‖ - B (s + s) 0 / 2 - ∑ b ∈ range 7, Z b * tl (s + wid b) ‖x - P b‖
   refine ⟨s,p,?_⟩
   --> ⊢ (par 0 + B (s + s) 0 / 2 + ∑ b ∈ range 7, Z b * tl (s + wid b) ‖x - P b‖) * f ^ 2 ≤ (∑ k, d k ^ 2) / 2 + (∑ a ∈ range 7, Q a x f d) / 2
   rw [sum_eq_single_of_mem (f:=fun a=>Q a x f d) a (mem_range.2 m) fun b k e=>z b (mem_range.1 k) (by
    --> b : ℕ;  k : b ∈ range 7;  e : b ≠ a  ⊢ rad b ≤ ‖x - P b‖
    have:√(nd a b)≤‖x-P a‖+‖x-P b‖:=by simpa [Pd,dist_eq_norm] using dist_triangle_left (P a) (P b) x
    linarith [(F.2.1 a m b (mem_range.1 k)).resolve_left e.symm])]
   --> ⊢ … ≤ (∑ k, d k ^ 2) / 2 + Q a x f d / 2
   have r:=norm_sub_pos_iff.2 (n a)
   --> r : 0 < ‖x - P a‖
   have q:0≤∑k,(d k+f*sp a 2 ‖x-P a‖/‖x-P a‖*(x k-P a k))^2:=by positivity
   have e (c:ℝ):∑k,(d k+c*(x k-P a k))^2=∑k,d k^2+2*c*∑k,(x k-P a k)*d k+c^2*‖x-P a‖^2:=by simp only [ns,Fin.sum_univ_three];/-> ⊢ (d 0 + c * (x.ofLp 0 - (P a).ofLp 0)) ^ 2 + (d 1 + c * (x.ofLp 1 - (P a).ofLp 1)) ^ 2 + (d 2 + c * (x.ofLp 2 - (P a).ofLp 2)) ^ 2 = d 0 ^ 2 + d 1 ^ 2 + d 2 ^ 2 + 2 * c * ((x.ofLp 0 - (P a).ofLp 0) * d 0 + (x.ofLp 1 - (P a).ofLp 1) * d 1 + (x.ofLp 2 - (P a).ofLp 2) * d 2) + c ^ 2 * ((x.ofLp 0 - (P a).ofLp 0) ^ 2 + (x.ofLp 1 - (P a).ofLp 1) ^ 2 + (x.ofLp 2 - (P a).ofLp 2) ^ 2) -/ ring
   have:0≤∑k,d k^2+Q a x f d-2*U a ‖x-P a‖*f^2:=q.trans_eq (by rw [e,Q,U];generalize (∑k,(x k-P a k)*d k)=y;field_simp;/-> y : ℝ  ⊢ (∑ x, d x ^ 2) * ‖x - P a‖ + 2 * f * sp a 2 ‖x - P a‖ * y + f ^ 2 * sp a 2 ‖x - P a‖ ^ 2 * ‖x - P a‖ = (∑ x, d x ^ 2) * ‖x - P a‖ + 2 * f * (f * (-(‖x - P a‖ * sp a 1 ‖x - P a‖) + sp a 2 ‖x - P a‖) + sp a 2 ‖x - P a‖ * y) - f ^ 2 * (2 * (-(‖x - P a‖ * sp a 1 ‖x - P a‖) + sp a 2 ‖x - P a‖) - sp a 2 ‖x - P a‖ ^ 2 * ‖x - P a‖) -/ ring)
   linarith [mul_le_mul_of_nonneg_right l (sq_nonneg f)]
 --> h : ¬∃ a < 7, ‖x - P a‖ < rad a
 · push Not at h
   --> h : ∀ a < 7, rad a ≤ ‖x - P a‖
   obtain ⟨p,l⟩:=F.2.2.2.1
   --> p : 0 < par 1;  l : par 0 ≤ -B (par 1 + par 1) 0 / 2 - ∑ a ∈ range 7, Z a * tl (par 1 + wid a) (rad a)
   refine ⟨_,p,?_⟩
   --> ⊢ (par 0 + B (par 1 + par 1) 0 / 2 + ∑ b ∈ range 7, Z b * tl (par 1 + wid b) ‖x - P b‖) * f ^ 2 ≤ …
   rw [sum_eq_zero fun a m=>z a (mem_range.1 m) (h a (mem_range.1 m))]
   --> ⊢ … ≤ (∑ k, d k ^ 2) / 2 + 0 / 2
   have:=sum_le_sum (s:=range 7) fun a m=>have k:=F.1 a (mem_range.1 m);mul_le_mul_of_nonneg_left (Tm (add_pos p k.2.1) k.1 (h a (mem_range.1 m))) k.2.2.1.le
   --> this : ∑ i ∈ range 7, Z i * tl (par 1 + wid i) ‖x - P i‖ ≤ ∑ i ∈ range 7, Z i * tl (par 1 + wid i) (rad i)
   exact (mul_nonpos_of_nonpos_of_nonneg (by linarith) (sq_nonneg f)).trans (by positivity)
def LB (N:ℕ):=N*par 0+NR-(∑a∈range 7,∑b∈range 7,Z a*Z b*B (wid a+wid b) (nd a b))/2
lemma ons (F:Facts) (x:Cf N) (n:∀i j,i≠j→x i≠x j) (s:Fin N→ℝ) (p:∀i,0< s i):LB N≤coulomb nuclei x+NR+∑i,(par 0+B (s i+s i) 0/2+∑b∈range 7,Z b*tl (s i+wid b) ‖x i-P b‖) := by
 have a:=pos (univ.disjSum (range 7)) (Sum.elim (fun _=>-1) Z) (Sum.elim s wid) (Sum.elim x P) (by
  --> ⊢ ∀ i ∈ univ.disjSum (range 7), 0 < Sum.elim s wid i
  rintro (i|a) m;exact p i;/-> a : ℕ;  m : Sum.inr a ∈ univ.disjSum (range 7)  ⊢ 0 < Sum.elim s wid (Sum.inr a) -/ exact (F.1 a (by simpa using m)).2.1)
 --> a : 0 ≤ ∑ i ∈ univ.disjSum (range 7), ∑ j ∈ univ.disjSum (range 7), Sum.elim (fun x => -1) Z i * Sum.elim (fun x => -1) Z j * B (Sum.elim s wid i + Sum.elim s wid j) (‖Sum.elim x P i - Sum.elim x P j‖ ^ 2)
 have b (i j):B (s i+s j) (‖x i-x j‖^2)≤1/‖x i-x j‖+if i=j then B (s i+s i) 0 else 0 := by
  split_ifs with h
  --> h : i = j  ⊢ B (s i + s j) (‖x i - x j‖ ^ 2) ≤ 1 / ‖x i - x j‖ + B (s i + s i) 0
  · simp [h]
  --> h : ¬i = j  ⊢ B (s i + s j) (‖x i - x j‖ ^ 2) ≤ 1 / ‖x i - x j‖ + 0
  have r:=norm_sub_pos_iff.2 (n i j h)
  --> r : 0 < ‖x i - x j‖
  have q:=add_pos (p i) (p j)
  --> q : 0 < s i + s j
  rw [add_zero,←Rr r.le,R0 q,Be]
  --> ⊢ 2 / √(π * (s i + s j)) * ∫ (v : ℝ) in Set.Ioo 0 1, rexp (-(‖x i - x j‖ ^ 2 / (s i + s j)) * v ^ 2) ≤ 2 / √(π * (s i + s j)) * ∫ (v : ℝ) in Set.Ioi 0, rexp (-(‖x i - x j‖ ^ 2 / (s i + s j)) * v ^ 2)
  exact mul_le_mul_of_nonneg_left (setIntegral_mono_set (integrable_exp_neg_mul_sq (by positivity)).integrableOn (.of_forall fun _=>exp_nonneg _) (.of_forall fun _ h=>h.1)) (by positivity)
 have c:=sum_le_sum (s:=univ) fun i _=>sum_le_sum (s:=univ) fun j _=>b i j
 --> c : ∑ i, ∑ i_1, B (s i + s i_1) (‖x i - x i_1‖ ^ 2) ≤ ∑ i, ∑ i_1, (1 / ‖x i - x i_1‖ + if i = i_1 then B (s i + s i) 0 else 0)
 have e (a i):B (wid a+s i) (‖P a-x i‖^2)=B (s i+wid a) (‖x i-P a‖^2):=by rw [add_comm,norm_sub_rev]
 simp only [LB,Pd,pot,tl,sum_disjSum,Sum.elim_inl,Sum.elim_inr,e,sum_add_distrib,mul_sub,sum_sub_distrib,neg_mul,mul_neg,one_mul,mul_one,sum_neg_distrib,sum_ite_eq,mem_univ,if_true,mul_sum,←sum_div,Fin.sum_const,nsmul_eq_mul,sum_comm (s:=range 7) (t:=(univ:Finset (Fin N)))] at a c ⊢
 --> a : 0 ≤ -(-∑ x_1, ∑ x_2, B (s x_1 + s x_2) (‖x x_1 - x x_2‖ ^ 2) + ∑ y, ∑ x_1 ∈ range 7, Z x_1 * B (s y + wid x_1) (‖x y - P x_1‖ ^ 2)) + (-∑ y, ∑ x_1 ∈ range 7, Z x_1 * B (s y + wid x_1) (‖x y - P x_1‖ ^ 2) + ∑ x ∈ range 7, ∑ x_1 ∈ range 7, Z x * Z x_1 * B (wid x + wid x_1) (‖P x - P x_1‖ ^ 2))
 --> c : ∑ i, ∑ i_1, B (s i + s i_1) (‖x i - x i_1‖ ^ 2) ≤ ∑ x_1, ∑ x_2, 1 / ‖x x_1 - x x_2‖ + ∑ x, B (s x + s x) 0
 --> ⊢ ↑N * par 0 + NR - (∑ x ∈ range 7, ∑ x_1 ∈ range 7, Z x * Z x_1 * B (wid x + wid x_1) (‖P x - P x_1‖ ^ 2)) / 2 ≤ (∑ i, ∑ j, 1 / ‖x i - x j‖) / 2 - ∑ y, ∑ x_1 ∈ range 7, Z x_1 * (1 / ‖x y - P x_1‖) + NR + (↑N * par 0 + (∑ i, B (s i + s i) 0) / 2 + (∑ x_1, ∑ x_2 ∈ range 7, Z x_2 * (1 / ‖x x_1 - P x_2‖) - ∑ x_1, ∑ x_2 ∈ range 7, Z x_2 * B (s x_1 + wid x_2) (‖x x_1 - P x_2‖ ^ 2)))
 linarith
lemma lower (F:Facts) (f) (h:(molecule N 7 nuclei).IsState f):LB N≤(molecule N 7 nuclei).energy f := by
 obtain ⟨d,K,-,n⟩:=h
 --> d : ContDiff ℝ (↑⊤) f;  K : HasCompactSupport f;  n : ∫ (x : Fin N → Space), f x ^ 2 = 1
 have n:=hne n one_ne_zero
 --> n : HI (fun x => f x ^ 2) 1
 have c:Continuous fun x=>f x^2:=d.continuous.pow 2
 have c2:=d.continuous_fderiv (by simp)
 --> c2 : Continuous (fderiv ℝ f)
 have k:HasCompactSupport fun x=>f x^2:=K.mono (by intro x;/-> x : Fin N → Space  ⊢ (x ∈ Function.support fun x => f x ^ 2) → x ∈ Function.support f -/ simp)
 have V:=(potI (fun i j=>⟨loc (L2 i j) c k,rfl⟩) (fun a i=>⟨loc (L1 i (P a)) c k,rfl⟩) n).1
 --> V : Integrable (fun x => (coulomb nuclei x + NR) * f x ^ 2) volume
 have T:=(hsum univ fun k _=>hsum univ fun i _=>HI.mk (ci (g:=fun x=>fderiv ℝ f x (ee i k)^2) (K.fderiv_apply ℝ (ee i k)) (by fun_prop) (by simp)) rfl).1
 --> T : Integrable (fun x => ∑ i, ∑ i_1, (fderiv ℝ f x) (ee i_1 i) ^ 2) volume
 have I:=(HI.mk ((T.div_const 2).add V) rfl).add ((hsum univ fun i _=>hsum (range 7) fun a _=>ibp d K i (P a) (spd a) (by unfold sp pp;fun_prop)).div 2)
 have:=integral_mono_ae (n.mul (LB N)).1 I.1 (by
  --> ⊢ (fun x => LB N * f x ^ 2) ≤ᵐ[volume] fun x => ((fun x => (∑ i, ∑ i_1, (fderiv ℝ f x) (ee i_1 i) ^ 2) / 2) + fun x => (coulomb nuclei x + NR) * f x ^ 2) x + (∑ i, ∑ i_1 ∈ range 7, ((-2 * sp i_1 1 ‖x i - P i_1‖ * ‖x i - P i_1‖ + sp i_1 2 ‖x i - P i_1‖ * 2) * f x ^ 2 + 2 * f x * sp i_1 2 ‖x i - P i_1‖ * ∑ k, ((x i).ofLp k - (P i_1).ofLp k) * (fderiv ℝ f x) (ee i k)) / ‖x i - P i_1‖) / 2
  filter_upwards [ae_all_iff.2 fun i:Fin N=>ae_all_iff.2 fun a=>ae1 i (P a),ae_all_iff.2 fun i:Fin N=>ae_all_iff.2 (ae2 i)] with x a b
  --> x : Fin N → Space;  a : ∀ (i : Fin N) (i_1 : ℕ), x i ≠ P i_1
  --> b : ∀ (i i_1 : Fin N), i ≠ i_1 → x i ≠ x i_1  ⊢ LB N * f x ^ 2 ≤ …
  choose s p l using fun i=>body F (x i) (a i) (f x) fun k=>fderiv ℝ f x (ee i k)
  --> s : Fin N → ℝ;  p : ∀ (i : Fin N), s i > 0
  --> l : ∀ (i : Fin N), (par 0 + B (s i + s i) 0 / 2 + ∑ b ∈ range 7, Z b * tl (s i + wid b) ‖x i - P b‖) * f x ^ 2 ≤ (∑ k, (fderiv ℝ f x) (ee i k) ^ 2) / 2 + (∑ a ∈ range 7, Q a (x i) (f x) fun k => (fderiv ℝ f x) (ee i k)) / 2
  have u:=sum_le_sum (s:=univ) fun i _=>l i
  --> u : ∑ i, (par 0 + B (s i + s i) 0 / 2 + ∑ b ∈ range 7, Z b * tl (s i + wid b) ‖x i - P b‖) * f x ^ 2 ≤ ∑ i, ((∑ k, (fderiv ℝ f x) (ee i k) ^ 2) / 2 + (∑ a ∈ range 7, Q a (x i) (f x) fun k => (fderiv ℝ f x) (ee i k)) / 2)
  rw [←sum_mul] at u
  --> u : (∑ i, …) * f x ^ 2 ≤ …
  conv_rhs at u=>rw [sum_add_distrib,←sum_div,←sum_div,sum_comm]
  --> u : … ≤ (∑ y, ∑ x_1, (fderiv ℝ f x) (ee x_1 y) ^ 2) / 2 + (∑ i, ∑ a ∈ range 7, …) / 2
  unfold Q at u;simp only [Pi.add_apply]
  --> u : … ≤ … + (∑ i, ∑ a ∈ range 7, ((-2 * sp a 1 ‖x i - P a‖ * ‖x i - P a‖ + sp a 2 ‖x i - P a‖ * 2) * f x ^ 2 + 2 * f x * sp a 2 ‖x i - P a‖ * ∑ k, ((x i).ofLp k - (P a).ofLp k) * (fun k => (fderiv ℝ f x) (ee i k)) k) / ‖x i - P a‖) / 2
  --> ⊢ LB N * f x ^ 2 ≤ … + (coulomb nuclei x + NR) * f x ^ 2 + …
  linarith [mul_le_mul_of_nonneg_right (ons F x b s p) (sq_nonneg (f x))])
 --> this : ∫ (x : Fin N → Space), LB N * f x ^ 2 ≤ ∫ (x : Fin N → Space), ((fun x => (∑ i, ∑ i_1, (fderiv ℝ f x) (ee i_1 i) ^ 2) / 2) + fun x => (coulomb nuclei x + NR) * f x ^ 2) x + (∑ i, ∑ i_1 ∈ range 7, ((-2 * sp i_1 1 ‖x i - P i_1‖ * ‖x i - P i_1‖ + sp i_1 2 ‖x i - P i_1‖ * 2) * f x ^ 2 + 2 * f x * sp i_1 2 ‖x i - P i_1‖ * ∑ k, ((x i).ofLp k - (P i_1).ofLp k) * (fderiv ℝ f x) (ee i k)) / ‖x i - P i_1‖) / 2
 rw [I.2,(n.mul _).2] at this
 --> this : LB N * 1 ≤ (∫ (x : Cf N), …) + (∑ i, ∑ i ∈ range 7, 0) / 2
 simpa only [Particles.energy,en,sum_const_zero,zero_div,add_zero,mul_one,Pi.add_apply] using this
end
section
variable {N:ℕ}
lemma cut {f:Cf N→ℝ} (d:ContDiff ℝ (⊤:ℕ∞) f) (pa:Pauli 7 f) {n v E:ℝ} {T:Fin 3→Fin N→ℝ} (hn:HI (fun x=>f x^2) n) (p:0<n) (ht:∀k i,HI (fun x=>fderiv ℝ f x (ee i k)^2) (T k i)) (hv:HI (fun x=>(coulomb nuclei x+NR)*f x^2) v) (l:((∑k,∑i,T k i)/2+v)<E*n):∃g,(molecule N 7 nuclei).IsState g∧(molecule N 7 nuclei).energy g<E := by
 obtain ⟨b,bd,bk,b0,bs⟩:∃b:Cf N→ℝ,ContDiff ℝ (⊤:ℕ∞) b∧HasCompactSupport b∧b 0=1∧∀x (σ:Equiv.Perm (Fin N)),b (x∘σ)=b x := by
  let c:ContDiffBump (0:Space):=⟨1,2,one_pos,one_lt_two⟩
  refine ⟨fun x=>∏i,c (x i),contDiff_prod fun i _=>c.contDiff.comp (by fun_prop),.intro (isCompact_univ_pi fun _=>c.hasCompactSupport) fun x h=>?_,prod_eq_one fun i _=>c.one_of_mem_closedBall (by simp [c]),fun x σ=>Equiv.prod_comp σ fun i=>c (x i)⟩
  --> x : Cf N;  h : x ∉ Set.univ.pi fun x => tsupport ↑c  ⊢ ∏ i, ↑c (x i) = 0
  by_contra z;/-> z : ¬∏ i, ↑c (x i) = 0  ⊢ False -/ exact h fun i _=>subset_tsupport _ (prod_ne_zero_iff.1 z i (mem_univ _))
 have bc:=bd.continuous
 --> bc : Continuous b
 have bc':=bd.continuous_fderiv (by simp)
 --> bc' : Continuous (fderiv ℝ b)
 have fc:=d.continuous
 --> fc : Continuous f
 have fc':=d.continuous_fderiv (by simp)
 --> fc' : Continuous (fderiv ℝ f)
 have key {g:Cf N→ℝ} {a} (h:HI g a) (c:Cf N→ℝ) (cc:Continuous c) (k:HasCompactSupport c):∃A:ℝ→ℝ,Continuous A∧A 0=c 0*a∧∀t,HI (fun x=>c (t•x)*g x) (A t) := by
  obtain ⟨M,m⟩:=cc.bounded_above_of_compact_support k
  --> M : ℝ;  m : ∀ (x : Cf N), ‖c x‖ ≤ M
  have I (t:ℝ):Integrable fun x=>c (t•x)*g x:=h.1.bdd_mul (Continuous.aestronglyMeasurable (by fun_prop)) (.of_forall fun x=>m _)
  exact ⟨fun t=>∫x,c (t•x)*g x,continuous_of_dominated (fun t=>(I t).1) (fun t=>.of_forall fun x=>by rw [norm_mul];exact mul_le_mul_of_nonneg_right (m _) (norm_nonneg _)) (h.1.norm.const_mul M) (.of_forall fun x=>by fun_prop),by simpa using (h.mul _).2,fun t=>⟨I t,rfl⟩⟩
 obtain ⟨A,Ac,A0,Ai⟩:=key hn (b*b) (bc.mul bc) bk.mul_left
 --> A : ℝ → ℝ;  Ac : Continuous A;  A0 : A 0 = (b * b) 0 * n
 --> Ai : ∀ (t : ℝ), HI (fun x => (b * b) (t • x) * f x ^ 2) (A t)
 obtain ⟨V,Vc,V0,Vi⟩:=key hv (b*b) (bc.mul bc) bk.mul_left
 --> V : ℝ → ℝ;  Vc : Continuous V;  V0 : V 0 = (b * b) 0 * v
 --> Vi : ∀ (t : ℝ), HI (fun x => (b * b) (t • x) * ((coulomb nuclei x + NR) * f x ^ 2)) (V t)
 have kk (k i):∃K:ℝ→ℝ,Continuous K∧K 0=T k i∧∀t c:ℝ,HI (fun x=>fderiv ℝ (fun x=>c*(b (t•x)*f x)) x (ee i k)^2) (c^2*K t) := by
  have I:Integrable fun x=>f x*fderiv ℝ f x (ee i k):=((memLp_two_iff_integrable_sq fc.aestronglyMeasurable).2 hn.1).integrable_mul ((memLp_two_iff_integrable_sq (Continuous.aestronglyMeasurable (by fun_prop))).2 (ht k i).1)
  obtain ⟨X,Xc,X0,Xi⟩:=key (ht k i) (b*b) (bc.mul bc) bk.mul_left
  --> X : ℝ → ℝ;  Xc : Continuous X;  X0 : X 0 = (b * b) 0 * T k i
  --> Xi : ∀ (t : ℝ), HI (fun x => (b * b) (t • x) * (fderiv ℝ f x) (ee i k) ^ 2) (X t)
  obtain ⟨Y,Yc,-,Yi⟩:=key ⟨I,rfl⟩ (fun x=>fderiv ℝ b x (ee i k)*b x) (by fun_prop) bk.mul_left
  --> Y : ℝ → ℝ;  Yc : Continuous Y
  --> Yi : ∀ (t : ℝ), HI (fun x => (fderiv ℝ b (t • x)) (ee i k) * b (t • x) * (f x * (fderiv ℝ f x) (ee i k))) (Y t)
  obtain ⟨W,Wc,-,Wi⟩:=key hn (fun x=>fderiv ℝ b x (ee i k)*fderiv ℝ b x (ee i k)) (by fun_prop) (bk.fderiv_apply ℝ _).mul_left
  --> W : ℝ → ℝ;  Wc : Continuous W
  --> Wi : ∀ (t : ℝ), HI (fun x => (fderiv ℝ b (t • x)) (ee i k) * (fderiv ℝ b (t • x)) (ee i k) * f x ^ 2) (W t)
  refine ⟨fun t=>X t+2*t*Y t+t^2*W t,by fun_prop,by simp [X0,b0],fun t c=>((((Xi t).add ((Yi t).mul (2*t))).add ((Wi t).mul (t^2))).mul (c^2)).to (fun x=>?_) rfl⟩
  --> t c : ℝ;  x : Cf N
  --> ⊢ … = c ^ 2 * ((b * b) (t • x) * (fderiv ℝ f x) (ee i k) ^ 2 + 2 * t * ((fderiv ℝ b (t • x)) (ee i k) * b (t • x) * (f x * (fderiv ℝ f x) (ee i k))) + t ^ 2 * ((fderiv ℝ b (t • x)) (ee i k) * (fderiv ℝ b (t • x)) (ee i k) * f x ^ 2))
  have D:HasFDerivAt (fun x=>c*(b (t•x)*f x)) _ x:=(((bd.differentiable (by simp) _).hasFDerivAt.comp x ((hasFDerivAt_id (𝕜:=ℝ) x).const_smul t)).mul (d.differentiable (by simp) x).hasFDerivAt).const_mul c
  --> D : HasFDerivAt (fun x => c * (b (t • x) * f x)) (c • ((b ∘ (t • id)) x • fderiv ℝ f x + f x • fderiv ℝ b ((t • id) x) ∘SL (t • ContinuousLinearMap.id ℝ (Cf N)))) x
  rw [D.fderiv];simp;/-> ⊢ (c * (b (t • x) * (fderiv ℝ f x) (ee i k)) + c * (f x * (t * (fderiv ℝ b (t • x)) (ee i k)))) ^ 2 = c ^ 2 * (b (t • x) * b (t • x) * (fderiv ℝ f x) (ee i k) ^ 2 + … + …) -/ ring
 choose K Kc K0 Ki using kk
 --> K : Fin 3 → Fin N → ℝ → ℝ;  Kc : ∀ (k : Fin 3) (i : Fin N), Continuous (K k i)
 --> K0 : ∀ (k : Fin 3) (i : Fin N), K k i 0 = T k i
 --> Ki : ∀ (k : Fin 3) (i : Fin N) (t c : ℝ), HI (fun x => (fderiv ℝ (fun x => c * (b (t • x) * f x)) x) (ee i k) ^ 2) (c ^ 2 * K k i t)
 have e1:∀ᶠt in nhds 0,0<A t:=continuousAt_const.eventually_lt Ac.continuousAt (by simpa [A0,b0])
 have e2:∀ᶠt in nhds 0,(∑k,∑i,K k i t)/2+V t<E*A t:=ContinuousAt.eventually_lt (Continuous.continuousAt (by fun_prop)) (by fun_prop) (by simpa [A0,V0,K0,b0])
 obtain ⟨t,t0,a,e⟩:=(e1.and e2).exists_gt
 --> t : ℝ;  t0 : 0 < t;  a : 0 < A t;  e : (∑ k, ∑ i, K k i t) / 2 + V t < E * A t
 obtain ⟨c,hc⟩:∃c:ℝ,c^2=(A t)⁻¹:=⟨_,sq_sqrt (by positivity)⟩
 refine ⟨fun x=>c*(b (t•x)*f x),⟨by fun_prop,(bk.comp_smul t0.ne').mul_right.mul_left,fun i j n s x=>?_,(((Ai t).mul (c^2)).to (fun x=>by simp;ring) (by rw [hc];field_simp)).2⟩,?_⟩
 --> hn : HI (fun x => f x ^ 2) n✝;  p : 0 < n✝;  l : (∑ k, ∑ i, T k i) / 2 + v < E * n✝
 --> A0 : A 0 = (b * b) 0 * n✝;  i j : Fin N;  n : i ≠ j;  s : ↑i < 7 ↔ ↑j < 7;  x : Fin N → Space
 --> ⊢ (fun x => c * (b (t • x) * f x)) (x ∘ ⇑(Equiv.swap i j)) = -(fun x => c * (b (t • x) * f x)) x
 · have:b (t•(x∘Equiv.swap i j))=b (t•x):=bs (t•x) _
   simp only [this,pa i j n s x];/-> ⊢ c * (b (t • x) * -f x) = -(c * (b (t • x) * f x)) -/ ring
 --> ⊢ ((molecule N 7 nuclei).energy fun x => c * (b (t • x) * f x)) < E
 · refine ((((hsum univ fun k _=>hsum univ fun i _=>Ki k i t c).div 2).add ((Vi t).mul (c^2))).to (fun x=>(en _ x).trans (by simp only [Pi.mul_apply];ring)) rfl).2.trans_lt ?_
   --> ⊢ (∑ i, ∑ i_1, c ^ 2 * K i i_1 t) / 2 + c ^ 2 * V t < E
   simp only [←mul_sum];/-> ⊢ (c ^ 2 * ∑ i, ∑ i_1, K i i_1 t) / 2 + c ^ 2 * V t < E -/ rwa [mul_div_assoc,←mul_add,hc,inv_mul_lt_iff₀' a]
abbrev Pm (N):=Equiv.Perm (Fin N)
def SG (N):Finset (Pm N):=univ.filter fun σ=>∀i,(σ i).val/7=i.val/7
lemma mg {σ:Pm N}:σ∈SG N↔∀i,(σ i).val/7=i.val/7:=by simp [SG]
def sg (σ:Pm N):ℝ:=(σ.sign:ℤ)
lemma sg2 (σ:Pm N):sg σ*sg σ=1:=by rcases Int.units_eq_one_or σ.sign with h|h <;> simp [sg,h]
lemma sgs (σ:Pm N) {i j} (h:i≠j):sg (σ*Equiv.swap i j)= -sg σ:=by simp [sg,h]
lemma ms {σ:Pm N} (h:σ∈SG N) (i j):σ*Equiv.swap i j∈SG N↔i.val/7=j.val/7 := by
 simp only [mg,Equiv.Perm.mul_apply,mg.1 h]
 --> ⊢ (∀ (i_1 : Fin N), ↑((Equiv.swap i j) i_1) / 7 = ↑i_1 / 7) ↔ ↑i / 7 = ↑j / 7
 exact ⟨fun h=>by simpa using h j,fun h l=>by grind⟩
lemma ag {σ τ:Pm N} (i j) (h:∀l,l≠i→l≠j→σ l=τ l):τ=σ∨τ=σ*Equiv.swap i j := by
 obtain ⟨a,ha⟩:=σ.surjective (τ i)
 obtain ⟨b,hb⟩:=σ.surjective (τ j)
 have t:=τ.injective
 have A:a=i∨a=j:=by have:=h a;grind
 have B:b=i∨b=j:=by have:=h b;grind
 rcases A with A|A
 · left;refine Equiv.ext fun l=>?_;have:=h l;grind
 · right;refine Equiv.ext fun l=>?_;have:=h l;rw [Equiv.Perm.mul_apply];grind
def dl (σ τ:Pm N) (l:Fin N):ℝ:=if σ l=τ l then 1 else 0
lemma dz {σ τ:Pm N} {S} (h:∏l∈S,dl σ τ l≠0) (l) (m:l∈S):σ l=τ l:=by simpa [dl] using prod_ne_zero_iff.1 h l m
lemma sqI {u:Pm N→Cf N→ℝ} {r:Cf N→ℝ} {a:Pm N→Pm N→ℝ} (h:∀σ∈SG N,∀τ∈SG N,HI (fun x=>u σ x*u τ x/r x) (a σ τ)):HI (fun x=>(∑σ∈SG N,sg σ*u σ x)^2/r x) (∑σ∈SG N,∑τ∈SG N,sg σ*sg τ*a σ τ) :=
 (hsum _ fun σ s=>hsum _ fun τ t=>(h σ s τ t).mul (sg σ*sg τ)).to (fun x=>by rw [sq,sum_mul_sum];simp only [sum_div];sc;sc;ring) rfl
def Sl (f:Fin N→Space→ℝ) (x:Cf N):=∑σ∈SG N,sg σ*∏l,f (σ l) (x l)
def ON (f:Fin N→Space→ℝ):=∀σ∈SG N,∀τ∈SG N,∀l,HI (fun x=>f (σ l) x*f (τ l) x) (dl σ τ l)
lemma S1 {f g:Fin N→Space→ℝ} (o:ON f) {r:Space→ℝ} {a:Fin N→Fin N→ℝ} (h:∀p q,HI (fun x=>g p x*g q x/r x) (a p q)) (i):HI (fun x:Cf N=>(∑σ∈SG N,sg σ*(g (σ i) (x i)*∏l∈univ.erase i,f (σ l) (x l)))^2/r (x i)) (∑σ∈SG N,a (σ i) (σ i)) := by
 refine (sqI fun σ s τ t=>(one i (o σ s τ t) (h (σ i) (τ i))).to (fun x=>?_) rfl).to (fun _=>rfl) (sum_congr rfl fun σ s=>?_)
 --> σ : Pm N;  s : σ ∈ SG N;  τ : Pm N;  t : τ ∈ SG N;  x : Cf N
 --> ⊢ … * (g (τ i) (x i) * ∏ l ∈ univ.erase i, f (τ l) (x l)) / r (x i) = g (σ i) (x i) * g (τ i) (x i) / r (x i) * ∏ l ∈ univ.erase i, f (σ l) (x l) * f (τ l) (x l)
 · rw [prod_mul_distrib];/-> ⊢ … = … * ((∏ x_1 ∈ univ.erase i, f (σ x_1) (x x_1)) * ∏ x_1 ∈ univ.erase i, f (τ x_1) (x x_1)) -/ ring
 --> σ : Pm N;  s : σ ∈ SG N
 --> ⊢ a (σ i) (σ i) = ∑ τ ∈ SG N, sg σ * sg τ * (a (σ i) (τ i) * ∏ l ∈ univ.erase i, dl σ τ l)
 rw [sum_eq_single_of_mem σ s]
 --> ⊢ a (σ i) (σ i) = sg σ * sg σ * (a (σ i) (σ i) * ∏ l ∈ univ.erase i, dl σ σ l)
 · simp [sg2,dl]
 --> ⊢ ∀ b ∈ SG N, b ≠ σ → sg σ * sg b * (a (σ i) (b i) * ∏ l ∈ univ.erase i, dl σ b l) = 0
 intro τ _ n;by_contra z
 --> τ : Pm N;  a✝ : τ ∈ SG N;  n : τ ≠ σ
 --> z : ¬sg σ * sg τ * (a (σ i) (τ i) * ∏ l ∈ univ.erase i, dl σ τ l) = 0  ⊢ False
 have:=ag i i fun l a _=>dz (right_ne_zero_of_mul (right_ne_zero_of_mul z)) l (by simp [a])
 --> this : τ = σ ∨ τ = σ * Equiv.swap i i
 simp [n,←Equiv.Perm.one_def] at this
lemma S2 {f:Fin N→Space→ℝ} (o:ON f) {w:Fin N→Fin N→Fin N→Fin N→ℝ} (h:∀a b c d,HI (fun x:Space×Space=>f a x.1*f b x.1*(f c x.2*f d x.2/‖x.1-x.2‖)) (w a b c d)) (i j):HI (fun x=>Sl f x^2/‖x i-x j‖) (∑σ∈SG N,if σ i=σ j then 0 else w (σ i) (σ i) (σ j) (σ j)-if (σ i).val/7=(σ j).val/7 then w (σ i) (σ j) (σ j) (σ i) else 0) := by
 by_cases n:j=i
 --> n : j = i
 · subst n;/-> ⊢ HI (fun x => Sl f x ^ 2 / ‖x j - x j‖) (∑ σ ∈ SG N, if σ j = σ j then 0 else w (σ j) (σ j) (σ j) (σ j) - if ↑(σ j) / 7 = ↑(σ j) / 7 then w (σ j) (σ j) (σ j) (σ j) else 0) -/ constructor <;> simp
 --> n : ¬j = i
 unfold Sl
 --> ⊢ HI (fun x => (∑ σ ∈ SG N, sg σ * ∏ l, f (σ l) (x l)) ^ 2 / ‖x i - x j‖) …
 refine (sqI fun σ s τ t=>(two i j n (o σ s τ t) (h (σ i) (τ i) (σ j) (τ j))).to (fun x=>?_) rfl).to (fun _=>rfl) (sum_congr rfl fun σ s=>?_)
 --> σ : Pm N;  s : σ ∈ SG N;  τ : Pm N;  t : τ ∈ SG N;  x : Cf N
 --> ⊢ ((∏ l, f (σ l) (x l)) * ∏ l, f (τ l) (x l)) / ‖x i - x j‖ = f (σ i) (x i, x j).1 * f (τ i) (x i, x j).1 * (f (σ j) (x i, x j).2 * f (τ j) (x i, x j).2 / ‖(x i, x j).1 - (x i, x j).2‖) * ∏ l ∈ (univ.erase i).erase j, f (σ l) (x l) * f (τ l) (x l)
 · rw [p2 n,p2 n,prod_mul_distrib];/-> ⊢ (f (σ i) (x i) * f (σ j) (x j) * ∏ l ∈ (univ.erase i).erase j, f (σ l) (x l)) * (f (τ i) (x i) * f (τ j) (x j) * ∏ l ∈ (univ.erase i).erase j, f (τ l) (x l)) / ‖x i - x j‖ = … * ((∏ x_1 ∈ (univ.erase i).erase j, f (σ x_1) (x x_1)) * ∏ x_1 ∈ (univ.erase i).erase j, f (τ x_1) (x x_1)) -/ ring
 --> σ : Pm N;  s : σ ∈ SG N
 --> ⊢ (if σ i = σ j then 0 else …) = ∑ τ ∈ SG N, sg σ * sg τ * (w (σ i) (τ i) (σ j) (τ j) * ∏ l ∈ (univ.erase i).erase j, dl σ τ l)
 have ne:σ*Equiv.swap i j≠σ:=by simp [Ne.symm n]
 have e:∏l∈(univ.erase i).erase j,dl σ (σ*Equiv.swap i j) l=1:=prod_eq_one fun l m=>by
  --> l : Fin N;  m : l ∈ (univ.erase i).erase j  ⊢ dl σ (σ * Equiv.swap i j) l = 1
  simp at m;/-> m : ¬l = j ∧ ¬l = i -/ simp [dl,Equiv.swap_apply_of_ne_of_ne m.2 m.1]
 rw [←add_sum_erase _ _ s,sum_eq_ite (σ*Equiv.swap i j)]
 --> ⊢ … = sg σ * sg σ * (w (σ i) (σ i) (σ j) (σ j) * ∏ l ∈ (univ.erase i).erase j, dl σ σ l) + if σ * Equiv.swap i j ∈ (SG N).erase σ then sg σ * sg (σ * Equiv.swap i j) * (w (σ i) ((σ * Equiv.swap i j) i) (σ j) ((σ * Equiv.swap i j) j) * ∏ l ∈ (univ.erase i).erase j, dl σ (σ * Equiv.swap i j) l) else 0
 · rw [e];simp only [mem_erase,ms s,ne,ne_eq,not_false_eq_true,true_and,mg.1 s,sgs σ (Ne.symm n)]
   --> ⊢ (if σ i = σ j then 0 else w (σ i) (σ i) (σ j) (σ j) - if ↑i / 7 = ↑j / 7 then w (σ i) (σ j) (σ j) (σ i) else 0) = … + if ↑i / 7 = ↑j / 7 then sg σ * -sg σ * (… * 1) else 0
   by_cases q:i.val/7=j.val/7 <;> simp [q,sg2,dl,Ne.symm n,sub_eq_add_neg]
 --> ⊢ ∀ b ∈ (SG N).erase σ, b ≠ σ * Equiv.swap i j → sg σ * sg b * (w (σ i) (b i) (σ j) (b j) * ∏ l ∈ (univ.erase i).erase j, dl σ b l) = 0
 intro τ m k;by_contra z
 --> τ : Pm N;  m : τ ∈ (SG N).erase σ;  k : τ ≠ σ * Equiv.swap i j
 --> z : ¬sg σ * sg τ * (w (σ i) (τ i) (σ j) (τ j) * ∏ l ∈ (univ.erase i).erase j, dl σ τ l) = 0  ⊢ False
 exact (ag i j fun l a b=>dz (right_ne_zero_of_mul (right_ne_zero_of_mul z)) l (by simp [a,b])).elim (mem_erase.1 m).1 k
lemma Sp (h:N≤14) (f:Fin N→Space→ℝ):Pauli 7 (Sl f) := by
 intro i j n s x
 --> i j : Fin N;  n : i ≠ j;  s : ↑i < 7 ↔ ↑j < 7;  x : Fin N → Space
 --> ⊢ Sl f (x ∘ ⇑(Equiv.swap i j)) = -Sl f x
 have m (σ) (k:σ∈SG N):=(ms k i j).2 (by omega)
 --> m : ∀ σ ∈ SG N, σ * Equiv.swap i j ∈ SG N
 unfold Sl;rw [←sum_neg_distrib]
 --> ⊢ ∑ σ ∈ SG N, sg σ * ∏ l, f (σ l) ((x ∘ ⇑(Equiv.swap i j)) l) = ∑ x_1 ∈ SG N, -(sg x_1 * ∏ l, f (x_1 l) (x l))
 refine sum_nbij' (·*Equiv.swap i j) (·*Equiv.swap i j) m m (by simp) (by simp) fun σ _=>?_
 --> σ : Pm N;  x✝ : σ ∈ SG N  ⊢ … = -(sg (σ * Equiv.swap i j) * ∏ l, f ((σ * Equiv.swap i j) l) (x l))
 rw [sgs σ n,←Equiv.prod_comp (Equiv.swap i j)];/-> ⊢ sg σ * ∏ i_1, f (σ ((Equiv.swap i j) i_1)) ((x ∘ ⇑(Equiv.swap i j)) ((Equiv.swap i j) i_1)) = -(-sg σ * …) -/ simp
def ip (u v:ℕ→ℝ):=∑a∈range 74,∑b∈range 74,u a*v b*ov a b
lemma ips (u v):ip u v=ip v u := by
 unfold ip;rw [sum_comm];sc;sc;rw [mul_comm (u _)];unfold ov bd;rw [add_comm];congr 2;sc;/-> x✝⁵ : ℕ;  x✝⁴ : x✝⁵ ∈ range 74;  x✝³ : ℕ;  x✝² : x✝³ ∈ range 74;  x✝¹ : ℕ;  x✝ : x✝¹ ∈ range 3  ⊢ (bp x✝³ x✝¹ - bp x✝⁵ x✝¹) ^ 2 = (bp x✝⁵ x✝¹ - bp x✝³ x✝¹) ^ 2 -/ ring
lemma ipd (u v) (c:ℝ):ip (fun a=>u a/c) v=ip u v/c:=by simp only [ip,sum_div];sc;sc;/-> x✝³ : ℕ;  x✝² : x✝³ ∈ range 74;  x✝¹ : ℕ;  x✝ : x✝¹ ∈ range 74  ⊢ u x✝³ / c * v x✝¹ * ov x✝³ x✝¹ = u x✝³ * v x✝¹ * ov x✝³ x✝¹ / c -/ ring
lemma orth (F:Facts) (i):i<7→∀j≤ i,ip (C i) (C j)=if i=j then 1 else 0 := by
 induction i using Nat.strong_induction_on with | _ i ih=>
 --> ih : ∀ m < i, m < 7 → ∀ j ≤ m, ip (C m) (C j) = if m = j then 1 else 0
 intro m j l
 --> m : i < 7;  j : ℕ;  l : j ≤ i
 let v (a):=raw i a-∑k∈range 7,if k< i then ip (raw i) (C k)*C k a else 0
 have e:C i=fun a=>v a/√(ip v v) := by
  funext a;rw [Numerics.C];/-> a : ℕ  ⊢ (long) -/ simp +contextual only [v,ip,if_true]
 split_ifs with h
 --> h : i = j  ⊢ ip (C i) (C j) = 1
 · subst h
   --> l : i ≤ i  ⊢ ip (C i) (C i) = 1
   have p:0< ip (C i) (C i):=F.2.2.2.2.2.2.1 i m
   rw [e,ipd,ips,ipd] at p ⊢
   --> p : 0 < ip v v / √(ip v v) / √(ip v v)  ⊢ ip v v / √(ip v v) / √(ip v v) = 1
   have:0< ip v v:=by by_contra z;/-> z : ¬0 < ip v v  ⊢ False -/ simp [sqrt_eq_zero_of_nonpos (not_lt.1 z)] at p
   rw [div_sqrt,div_self];/-> ⊢ √(ip v v) ≠ 0 -/ positivity
 --> h : ¬i = j  ⊢ ip (C i) (C j) = 0
 have lt:j< i:=by omega
 have lin (u):ip u (C j)=∑a∈range 74,u a*∑b∈range 74,C j b*ov a b:=by simp only [ip,mul_sum,mul_assoc]
 have q:ip v (C j)=ip (raw i) (C j)-∑k∈range 7,if k< i then ip (raw i) (C k)*ip (C k) (C j) else 0 := by
  simp only [lin,v,sub_mul,sum_sub_distrib,sum_mul];rw [sum_comm,sub_right_inj];sc;split_ifs
  --> x✝ : x✝¹ ∈ range 7;  h✝ : x✝¹ < i
  --> ⊢ ∑ x ∈ range 74, ip (raw i) (C x✝¹) * C x✝¹ x * ∑ b ∈ range 74, C j b * ov x b = ip (raw i) (C x✝¹) * ∑ a ∈ range 74, C x✝¹ a * ∑ b ∈ range 74, C j b * ov a b
  · rw [mul_sum];sc;/-> x✝² : x✝³ ∈ range 7;  h✝ : x✝³ < i;  x✝ : x✝¹ ∈ range 74  ⊢ ip (raw i) (C x✝³) * C x✝³ x✝¹ * ∑ b ∈ range 74, C j b * ov x✝¹ b = ip (raw i) (C x✝³) * (C x✝³ x✝¹ * ∑ b ∈ range 74, C j b * ov x✝¹ b) -/ ring
  --> x✝ : x✝¹ ∈ range 7;  h✝ : ¬x✝¹ < i  ⊢ ∑ x ∈ range 74, 0 * ∑ b ∈ range 74, C j b * ov x b = 0
  · simp
 rw [e,ipd,q,sum_eq_single_of_mem j (mem_range.2 (by omega))]
 --> ⊢ (ip (raw i) (C j) - if j < i then ip (raw i) (C j) * ip (C j) (C j) else 0) / √(ip v v) = 0
 · simp [lt,ih j lt (by omega) j le_rfl]
 --> ⊢ ∀ b ∈ range 7, b ≠ j → (if b < i then ip (raw i) (C b) * ip (C b) (C j) else 0) = 0
 intro k _ n;split_ifs with z
 --> k : ℕ;  a✝ : k ∈ range 7;  n : k ≠ j;  z : k < i  ⊢ ip (raw i) (C k) * ip (C k) (C j) = 0
 · rcases le_total j k with t|t
   --> t : j ≤ k
   · simp [ih k z (by omega) j t,n]
   --> t : k ≤ j
   · simp [ips (C k),ih j lt (by omega) k t,n.symm]
 --> k : ℕ;  a✝ : k ∈ range 7;  n : k ≠ j;  z : ¬k < i  ⊢ 0 = 0
 rfl
def bf (a):=G (bw a) (pt (bp a))
def lc (i) (u:ℕ→ℝ):=∑a∈range 74,C i a*u a
lemma bil {X:Type} [MeasureSpace X] (i j) {u:ℕ→X→ℝ} {r:X→ℝ} {v:ℕ→ℕ→ℝ} (F:Facts) (h:∀a b,0<pw a b→(∀x,bf a x*bf b x=ov a b*G (pw a b) (pt (pc a b)) x)→HI (fun x=>u a x*u b x*r x) (v a b)):HI (fun x=>lc i (u · x)*lc j (u · x)*r x) (∑a∈range 74,∑b∈range 74,CC i j a b*v a b) := by
 have p (a) (m:a∈range 74):=F.2.2.2.2.2.1 a (mem_range.1 m)
 --> p : ∀ a ∈ range 74, 0 < bw a
 refine (hsum _ fun a m=>hsum _ fun b n=>(h a b (div_pos (mul_pos (p a m) (p b n)) (add_pos (p a m) (p b n))) fun x=>?_).mul (CC i j a b)).to (fun x=>?_) rfl
 --> a : ℕ;  m : a ∈ range 74;  b : ℕ;  n : b ∈ range 74;  x : Space
 --> ⊢ bf a x * bf b x = ov a b * G (pw a b) (pt (pc a b)) x
 · unfold bf;rw [GG (p a m) (p b n),ptd];/-> ⊢ ga (bw a + bw b) (∑ k ∈ range 3, (bp a k - bp b k) ^ 2) * G (bw a * bw b / (bw a + bw b)) (mid (bw a) (bw b) (pt (bp a)) (pt (bp b))) x = ov a b * G (pw a b) (pt (pc a b)) x -/ rfl
 --> x : X  ⊢ … = ∑ i_1 ∈ range 74, ∑ i_2 ∈ range 74, CC i j i_1 i_2 * (u i_1 x * u i_2 x * r x)
 · unfold lc CC;rw [sum_mul_sum];simp only [sum_mul];sc;sc;/-> x✝² : x✝³ ∈ range 74;  x✝ : x✝¹ ∈ range 74  ⊢ C i x✝³ * u x✝³ x * (C j x✝¹ * u x✝¹ x) * r x = C i x✝³ * C j x✝¹ * (u x✝³ x * u x✝¹ x * r x) -/ ring
def ob (i x):=lc i (bf · x)
def db (k:Fin 3) (i) (x:Space):=lc i fun a=>-2/bw a*(x k-bp a k)*bf a x
lemma oS (F:Facts) (i j):HI (fun x=>ob i x*ob j x) (ip (C i) (C j)) :=
 (bil i j (u:=bf) (r:=fun _=>1) (v:=ov) F fun a b p e=>((G0 p (pt (pc a b))).mul (ov a b)).to (by simp [e]) (by simp)).to (fun _=>(mul_one _).symm) rfl
lemma oV (F:Facts) (i j c):HI (fun x=>ob i x*ob j x/‖x-P c‖) (VV i j c) :=
 bil i j (u:=bf) (r:=fun x=>‖x-P c‖⁻¹) F fun a b p e=>((C1 p (pt (pc a b)) (P c)).mul (ov a b)).to (fun x=>by rw [e];ring) (by rw [P,ptd])
lemma oT (F:Facts) (i j k):HI (fun x=>db k i x*db k j x/1) (TT i j k) := by
 refine bil i j (r:=fun _=>1⁻¹) F fun a b p e=>((G2 p (pt (pc a b)) k (bp a k) (bp b k)).mul (4/(bw a*bw b)*ov a b)).to (fun x=>?_) rfl
 --> a b : ℕ;  p : 0 < pw a b;  e : ∀ (x : Space), bf a x * bf b x = ov a b * G (pw a b) (pt (pc a b)) x
 --> x : Space
 --> ⊢ -2 / bw a * (x.ofLp k - bp a ↑k) * bf a x * (-2 / bw b * (x.ofLp k - bp b ↑k) * bf b x) * 1⁻¹ = 4 / (bw a * bw b) * ov a b * ((x.ofLp k - bp a ↑k) * (x.ofLp k - bp b ↑k) * G (pw a b) (pt (pc a b)) x)
 linear_combination 4/(bw a*bw b)*(x k-bp a k)*(x k-bp b k)*e x
lemma oW (F:Facts) (i j k l):HI (fun x:Space×Space=>ob i x.1*ob j x.1*(ob k x.2*ob l x.2/‖x.1-x.2‖)) (W i j k l) := by
 refine bil i j F fun a b p e=>(bil k l (u:=fun a (x:Space×Space)=>bf a x.2) (r:=fun x=>bf a x.1*bf b x.1/‖x.1-x.2‖) F fun c d q f=>?_).to (fun x=>by unfold ob;ring) rfl
 --> a b : ℕ;  p : 0 < pw a b;  e : ∀ (x : Space), bf a x * bf b x = ov a b * G (pw a b) (pt (pc a b)) x
 --> c d : ℕ;  q : 0 < pw c d;  f : ∀ (x : Space), bf c x * bf d x = ov c d * G (pw c d) (pt (pc c d)) x
 --> ⊢ HI (fun x => bf c x.2 * bf d x.2 * (bf a x.1 * bf b x.1 / ‖x.1 - x.2‖)) (eri a b c d)
 exact ((C2 p q (pt (pc a b)) (pt (pc c d))).mul (ov a b*ov c d)).to (fun x=>by rw [e,f];ring) (by rw [ptd,eri])
lemma oD (i k) (x:Space):HasDerivAt (fun t:ℝ=>ob i (x+t•EuclideanSpace.single k 1)) (db k i x) 0 := by
 unfold ob db lc;refine HasDerivAt.fun_sum fun a _=>HasDerivAt.const_mul _ ?_
 --> a : ℕ;  x✝ : a ∈ range 74
 --> ⊢ HasDerivAt (fun t => (fun x_1 => bf x_1 (x + t • EuclideanSpace.single k 1)) a) ((fun a => -2 / bw a * (x.ofLp k - bp a ↑k) * bf a x) a) 0
 refine ((((((hasDerivAt_id' (0:ℝ)).smul_const (EuclideanSpace.single k (1:ℝ))).const_add x).sub_const (pt (bp a))).norm_sq.neg.div_const (bw a)).exp.div_const (√(π*bw a)^3)).congr_deriv ?_
 --> ⊢ rexp ((-fun x_1 => ‖x + x_1 • EuclideanSpace.single k 1 - pt (bp a)‖ ^ 2) 0 / bw a) * (-(2 * inner ℝ (x + 0 • EuclideanSpace.single k 1 - pt (bp a)) (1 • EuclideanSpace.single k 1)) / bw a) / √(π * bw a) ^ 3 = … a
 simp [bf,G,ga,EuclideanSpace.inner_single_right,pt];/-> ⊢ rexp (-‖x - WithLp.toLp 2 fun k => bp a ↑k‖ ^ 2 / bw a) * (-(2 * (x.ofLp k - bp a ↑k)) / bw a) / √(π * bw a) ^ 3 = -2 / bw a * (x.ofLp k - bp a ↑k) * (rexp (-‖x - WithLp.toLp 2 fun k => bp a ↑k‖ ^ 2 / bw a) / √(π * bw a) ^ 3) -/ ring
lemma upper (F:Facts) (h:N=14) {E} (l:EU<E):∃g,(molecule N 7 nuclei).IsState g∧(molecule N 7 nuclei).energy g<E := by
 let f (i:Fin N):=ob (i.val%7)
 have oo (i j:ℕ):ip (C (i%7)) (C (j%7))=if i%7=j%7 then 1 else 0 := by
  rcases le_total (j%7) (i%7) with t|t
  --> t : j % 7 ≤ i % 7
  · exact orth F _ (by omega) _ t
  --> t : i % 7 ≤ j % 7
  · rw [ips,orth F _ (by omega) _ t];/-> ⊢ (if j % 7 = i % 7 then 1 else 0) = if i % 7 = j % 7 then 1 else 0 -/ simp only [eq_comm]
 have o:ON f:=fun σ s τ t l=>(oS F _ _).to (fun _=>rfl) (by
  --> σ : Pm N;  s : σ ∈ SG N;  τ : Pm N;  t : τ ∈ SG N;  l : Fin N
  --> ⊢ dl σ τ l = ip (C (↑(σ l) % 7)) (C (↑(τ l) % 7))
  rw [oo];have:=mg.1 s l;have:=mg.1 t l;/-> this✝ : ↑(σ l) / 7 = ↑l / 7;  this : ↑(τ l) / 7 = ↑l / 7  ⊢ dl σ τ l = if ↑(σ l) % 7 = ↑(τ l) % 7 then 1 else 0 -/ exact if_congr (by omega) rfl rfl)
 have d:ContDiff ℝ (⊤:ℕ∞) (Sl f) := by
  unfold Sl f ob lc;refine ContDiff.sum fun σ _=>contDiff_const.mul (contDiff_prod fun i _=>ContDiff.sum fun a _=>contDiff_const.mul ?_)
  --> σ : Pm N;  x✝² : σ ∈ SG N;  i : Fin N;  x✝¹ : i ∈ univ;  a : ℕ;  x✝ : a ∈ range 74
  --> ⊢ ContDiff ℝ ↑⊤ fun x => (fun x_1 => bf x_1 (x i)) a
  exact ((ContDiff.norm_sq ℝ (by fun_prop)).neg.div_const _).exp.div_const _
 have e (i x):Sl f x=∑σ∈SG N,sg σ*(f (σ i) (x i)*∏l∈univ.erase i,f (σ l) (x l)):=by
  unfold Sl;sc;/-> x✝¹ : Pm N;  x✝ : x✝¹ ∈ SG N  ⊢ sg x✝¹ * ∏ l, f (x✝¹ l) (x l) = sg x✝¹ * (f (x✝¹ i) (x i) * ∏ l ∈ univ.erase i, f (x✝¹ l) (x l)) -/ rw [←mul_prod_erase _ _ (mem_univ i)]
 have D (i k x):fderiv ℝ (Sl f) x (ee i k)=∑σ∈SG N,sg σ*(db k ((σ i).val%7) (x i)*∏l∈univ.erase i,f (σ l) (x l)) := by
  refine HasDerivAt.unique ((d.differentiable (by simp) x).hasFDerivAt.hasLineDerivAt (ee i k)) ?_
  --> ⊢ HasDerivAt (fun t => Sl f (x + t • ee i k)) (∑ σ ∈ SG N, …) 0
  simp only [e i]
  --> ⊢ HasDerivAt (fun t => ∑ σ ∈ SG N, sg σ * (f (σ i) ((x + t • ee i k) i) * ∏ l ∈ univ.erase i, f (σ l) ((x + t • ee i k) l))) … 0
  refine HasDerivAt.fun_sum fun σ _=>HasDerivAt.const_mul _ (((oD _ k (x i)).mul_const _).congr_of_eventuallyEq (.of_forall fun t=>?_))
  --> σ : Pm N;  x✝ : σ ∈ SG N;  t : ℝ
  --> ⊢ (fun t => f (σ i) ((x + t • ee i k) i) * …) t = (fun y => ob (↑(σ i) % 7) (x i + y • EuclideanSpace.single k 1) * ∏ l ∈ univ.erase i, f (σ l) (x l)) t
  exact congrArg₂ (·*·) (by simp [ee,f]) (prod_congr rfl fun l m=>by simp [ee,(mem_erase.1 m).1])
 have i0:Fin N:=⟨0,by omega⟩
 have n:HI (fun x=>Sl f x^2) (SG N).card:=(S1 o (g:=f) (fun p q=>(oS F _ _).div 1) i0).to (fun x=>by rw [e i0,div_one]) (by simp [oo])
 have p:(0:ℝ)<(SG N).card:=Nat.cast_pos.2 (card_pos.2 ⟨1,mg.2 fun _=>rfl⟩)
 have V:=potI (S2 o fun a b c d=>oW F _ _ _ _) (fun a i=>(S1 o (g:=f) (fun p q=>oV F _ _ a) i).to (fun x=>by rw [e i]) rfl) n
 --> V : HI (fun x => (coulomb nuclei x + NR) * Sl f x ^ 2) ((∑ i, ∑ j, ∑ σ ∈ SG N, if σ i = σ j then 0 else W (↑(σ i) % 7) (↑(σ i) % 7) (↑(σ j) % 7) (↑(σ j) % 7) - if ↑(σ i) / 7 = ↑(σ j) / 7 then W (↑(σ i) % 7) (↑(σ j) % 7) (↑(σ j) % 7) (↑(σ i) % 7) else 0) / 2 - ∑ a ∈ range 7, Z a * ∑ i, ∑ σ ∈ SG N, VV (↑(σ i) % 7) (↑(σ i) % 7) a + NR * ↑(#(SG N)))
 refine cut d (Sp h.le f) n p (fun k i=>(S1 o (fun p q=>oT F (p.val%7) (q.val%7) k) i).to (fun x=>by rw [D,div_one]) rfl) V ?_
 --> ⊢ (∑ k, ∑ i, ∑ σ ∈ SG N, TT (↑(σ i) % 7) (↑(σ i) % 7) ↑k) / 2 + ((∑ i, ∑ j, ∑ σ ∈ SG N, if σ i = σ j then 0 else W (↑(σ i) % 7) (↑(σ i) % 7) (↑(σ j) % 7) (↑(σ j) % 7) - if ↑(σ i) / 7 = ↑(σ j) / 7 then W (↑(σ i) % 7) (↑(σ j) % 7) (↑(σ j) % 7) (↑(σ i) % 7) else 0) / 2 - ∑ a ∈ range 7, Z a * ∑ i, ∑ σ ∈ SG N, VV (↑(σ i) % 7) (↑(σ i) % 7) a + NR * ↑(#(SG N))) < E * ↑(#(SG N))
 have s1 (g:ℕ→ℝ):∑i,∑σ∈SG N,g (σ i)=(SG N).card*∑i∈range 14,g i := by
  rw [sum_comm,←h,sum_range,←nsmul_eq_mul];/-> ⊢ ∑ y ∈ SG N, ∑ x, g ↑(y x) = #(SG N) • ∑ i, g ↑i -/ exact sum_eq_card_nsmul fun σ _=>Equiv.sum_comp σ fun i=>g i
 have s2 (g:ℕ→ℕ→ℝ):∑i,∑j,∑σ∈SG N,g (σ i) (σ j)=(SG N).card*∑i∈range 14,∑j∈range 14,g i j := by
  rw [←s1];sc;rw [sum_comm];refine sum_congr rfl fun σ _=>?_
  --> x✝¹ : x✝² ∈ univ;  σ : Pm N;  x✝ : σ ∈ SG N
  --> ⊢ ∑ x, g ↑(σ x✝²) ↑(σ x) = ∑ j ∈ range 14, g (↑(σ x✝²)) j
  rw [←h,sum_range];/-> ⊢ ∑ x, g ↑(σ x✝²) ↑(σ x) = ∑ i, g ↑(σ x✝²) ↑i -/ exact Equiv.sum_comp σ fun j=>g _ j
 simp only [Fin.ext_iff]
 --> ⊢ … + ((∑ x, ∑ x_1, ∑ x_2 ∈ SG N, if ↑(x_2 x) = ↑(x_2 x_1) then 0 else W (↑(x_2 x) % 7) (↑(x_2 x) % 7) (↑(x_2 x_1) % 7) (↑(x_2 x_1) % 7) - if ↑(x_2 x) / 7 = ↑(x_2 x_1) / 7 then W (↑(x_2 x) % 7) (↑(x_2 x_1) % 7) (↑(x_2 x_1) % 7) (↑(x_2 x) % 7) else 0) / 2 - … + NR * ↑(#(SG N))) < E * ↑(#(SG N))
 rw [s2 fun i j=>if i=j then 0 else W (i%7) (i%7) (j%7) (j%7)-if i/7=j/7 then W (i%7) (j%7) (j%7) (i%7) else 0]
 --> ⊢ … + ((↑(#(SG N)) * ∑ i ∈ range 14, ∑ j ∈ range 14, if i = j then 0 else W (i % 7) (i % 7) (j % 7) (j % 7) - if i / 7 = j / 7 then W (i % 7) (j % 7) (j % 7) (i % 7) else 0) / 2 - … + NR * ↑(#(SG N))) < E * ↑(#(SG N))
 have t (k):=s1 fun i=>TT (i%7) (i%7) k
 --> t : ∀ (k : ℕ), ∑ i, ∑ σ ∈ SG N, TT (↑(σ i) % 7) (↑(σ i) % 7) k = ↑(#(SG N)) * ∑ i ∈ range 14, TT (i % 7) (i % 7) k
 have v (k):=s1 fun i=>VV (i%7) (i%7) k
 --> v : ∀ (k : ℕ), ∑ i, ∑ σ ∈ SG N, VV (↑(σ i) % 7) (↑(σ i) % 7) k = ↑(#(SG N)) * ∑ i ∈ range 14, VV (i % 7) (i % 7) k
 simp only [t,v,mul_left_comm (Z _) ((SG N).card:ℝ),←mul_sum]
 --> ⊢ (↑(#(SG N)) * ∑ i, ∑ i_1 ∈ range 14, TT (i_1 % 7) (i_1 % 7) ↑i) / 2 + (… - ↑(#(SG N)) * ∑ i ∈ range 7, Z i * ∑ i_1 ∈ range 14, VV (i_1 % 7) (i_1 % 7) i + NR * ↑(#(SG N))) < E * ↑(#(SG N))
 unfold EU WJ WK at l;rw [sum_range (n:=3)] at l
 --> l : (∑ i, ∑ i_1 ∈ range 14, TT (i_1 % 7) (i_1 % 7) ↑i) / 2 - ∑ c ∈ range 7, Z c * ∑ i ∈ range 14, VV (i % 7) (i % 7) c + (∑ i ∈ range 14, ∑ j ∈ range 14, if i = j then 0 else W (i % 7) (i % 7) (j % 7) (j % 7) - if i / 7 = j / 7 then W (i % 7) (j % 7) (j % 7) (i % 7) else 0) / 2 + NR < E
 linarith [mul_lt_mul_of_pos_left l p]
end
theorem main : Facts → Claim (-84.6199) ∧ ¬Claim (-42.1844) :=
 by
 intro F
 --> F : Facts
 obtain ⟨g,s,e⟩:=upper F rfl F.2.2.2.2.2.2.2.1
 --> g : (Fin 14 → Space) → ℝ;  s : (molecule 14 7 nuclei).IsState g
 --> e : (molecule 14 7 nuclei).energy g < -42.1844
 have b:LB 14∈lowerBounds ((molecule 14 7 nuclei).energy '' {f|(molecule 14 7 nuclei).IsState f}):=by
  rintro _ ⟨f,h,rfl⟩;/-> f : (Fin 14 → Space) → ℝ;  h : f ∈ {f | (molecule 14 7 nuclei).IsState f}  ⊢ LB 14 ≤ (molecule 14 7 nuclei).energy f -/ exact lower F f h
 exact ⟨le_trans (by simpa only [LB,Nat.cast_ofNat] using F.2.2.2.2.1) (le_csInf ⟨_,g,s,rfl⟩ b),not_le.2 ((csInf_le ⟨_,b⟩ ⟨g,s,rfl⟩).trans_lt e)⟩
```
